# Energy of the icosahedral cluster Ar₁₃: bounds proved in Lean

## Problem

I want rigorous lower and upper bounds on the ground-state energy of the icosahedral cluster Ar₁₃, in hartree. It has 234 electrons, whose total spin is free. The Hamiltonian is the nonrelativistic Coulomb one, with fixed point nuclei, and the energy includes their repulsion. The Lean file below gives their positions in bohr.

## Result

The exact value is between -7173.4495 and -6844.3749. The bounds differ by 4.6% of the size of the lower one.

## The claim in Lean 4

```lean
import Mathlib

open MeasureTheory

abbrev Space := EuclideanSpace ℝ (Fin 3)

/-- `N` quantum particles: their masses, their potential energy, and a condition on their wave function. -/
structure Particles (N : ℕ) where
  mass : Fin N → ℝ
  potential : (Fin N → Space) → ℝ
  Allowed : ((Fin N → Space) → ℝ) → Prop

def Particles.IsState {N : ℕ} (S : Particles N) (ψ : (Fin N → Space) → ℝ) : Prop :=
  ContDiff ℝ (⊤ : ℕ∞) ψ ∧ HasCompactSupport ψ ∧ S.Allowed ψ ∧ ∫ x, ψ x ^ 2 = 1

noncomputable def kinetic {N : ℕ} (mass : Fin N → ℝ) (ψ : (Fin N → Space) → ℝ)
    (x : Fin N → Space) : ℝ :=
  ∑ i, ∑ k, fderiv ℝ ψ x (Pi.single i (EuclideanSpace.single k 1)) ^ 2 / (2 * mass i)

noncomputable def Particles.energy {N : ℕ} (S : Particles N) (ψ : (Fin N → Space) → ℝ) : ℝ :=
  ∫ x, (kinetic S.mass ψ x + S.potential x * ψ x ^ 2)

noncomputable def Particles.groundEnergy {N : ℕ} (S : Particles N) : ℝ :=
  sInf (S.energy '' {ψ | S.IsState ψ})

/-- The Pauli principle for electrons, of which the first `up` have spin up and the rest spin down. -/
def Pauli {N : ℕ} (up : ℕ) (ψ : (Fin N → Space) → ℝ) : Prop :=
  ∀ i j : Fin N, i ≠ j → (i.val < up ↔ j.val < up) → ∀ x, ψ (x ∘ Equiv.swap i j) = -ψ x

/-- The Coulomb energy of electrons at `x`, among nuclei given as (charge, position). -/
noncomputable def coulomb {N : ℕ} (nuclei : List (ℝ × Space)) (x : Fin N → Space) : ℝ :=
  ∑ i, ((∑ j ∈ Finset.Iio i, 1 / ‖x i - x j‖) - (nuclei.map fun n => n.1 / ‖x i - n.2‖).sum)

/-- The Coulomb repulsion of the nuclei, with each pair counted once. -/
noncomputable def nuclearRepulsion : List (ℝ × Space) → ℝ
  | [] => 0
  | n :: rest => (rest.map fun m => n.1 * m.1 / ‖n.2 - m.2‖).sum + nuclearRepulsion rest

/-- `N` electrons, `up` of them with spin up, among fixed nuclei. -/
noncomputable def molecule (N up : ℕ) (nuclei : List (ℝ × Space)) : Particles N where
  mass _ := 1
  potential x := coulomb nuclei x + nuclearRepulsion nuclei
  Allowed := Pauli up

/-- The same particles, with a further condition on their wave function. -/
def Particles.restrict {N : ℕ} (S : Particles N) (P : ((Fin N → Space) → ℝ) → Prop) : Particles N :=
  { S with Allowed := fun ψ => S.Allowed ψ ∧ P ψ }

/-- The same particles, with `V` added to their potential energy. -/
def Particles.perturb {N : ℕ} (S : Particles N) (V : (Fin N → Space) → ℝ) : Particles N :=
  { S with potential := fun x => S.potential x + V x }

/-- The energy levels, by the min-max principle. They are counted from 0, with multiplicity. -/
noncomputable def Particles.level {N : ℕ} (S : Particles N) (k : ℕ) : ℝ :=
  sInf {E | ∃ ψ : Fin (k + 1) → (Fin N → Space) → ℝ, ∀ c : Fin (k + 1) → ℝ, ∑ a, c a ^ 2 = 1 →
    S.IsState (∑ a, c a • ψ a) ∧ S.energy (∑ a, c a • ψ a) ≤ E}

noncomputable def mean {N : ℕ} (f ψ : (Fin N → Space) → ℝ) : ℝ :=
  ∫ x, f x * ψ x ^ 2

/-- The value of `A` in the ground state, or its least value if there are several: the lower limit of
`A ψ` as the energy of `ψ` tends to the lowest. -/
noncomputable def Particles.groundValue {N : ℕ} (S : Particles N) (A : ((Fin N → Space) → ℝ) → ℝ) : ℝ :=
  sSup {a | ∃ ε > 0, ∀ ψ, S.IsState ψ → S.energy ψ ≤ S.groundEnergy + ε → a ≤ A ψ}

noncomputable def nuclei : List (ℝ × Space) :=
  [(18, !₂[0, 0, 0]), (18, !₂[-6.04, 0, -3.733]), (18, !₂[0, 3.733, -6.04]),
   (18, !₂[0, -3.733, 6.04]), (18, !₂[6.04, 0, 3.733]), (18, !₂[0, 3.733, 6.04]),
   (18, !₂[-3.733, 6.04, 0]), (18, !₂[3.733, -6.04, 0]), (18, !₂[0, -3.733, -6.04]),
   (18, !₂[6.04, 0, -3.733]), (18, !₂[3.733, 6.04, 0]), (18, !₂[-3.733, -6.04, 0]),
   (18, !₂[-6.04, 0, 3.733])]

noncomputable def quantity : ℝ :=
  (molecule 234 117 nuclei).groundEnergy

def Claim (bound : ℝ) : Prop :=
  bound ≤ quantity
```

## Numerical facts

These assertions were checked in ball arithmetic. The proof assumes them, as the proposition `Facts` about exact real numbers, with their definitions in the namespace `Numerics`. A body of `...` stands for an array in the certificate.

```python
bits = 192
def sa(i: Nat) -> Real: ...
def sb(i: Nat) -> Real: ...
def ma(b: Nat, i: Nat) -> Real: ...
def mb(i: Nat) -> Real: ...
def msc(b: Nat) -> Real: ...
def knot(i: Nat) -> Real: ...
def PP(l: Nat, j: Nat, a: Nat, b: Nat) -> Real: ...
def gg(l: Nat, j: Nat, a: Nat) -> Real: ...
def mu() -> Real: ...
def lam() -> Real: ...
def wd(g: Nat, i: Nat) -> Real: ...
def off(g: Nat, i: Nat, k: Nat) -> Real: ...
def grp(o: Nat) -> Nat: ...
def co(o: Nat, i: Nat) -> Real: ...
def ga(s: Real, q: Real) -> Real:
    return exp(-q/s)/sqrt(pi*s)**3
def ph(s: Real, q: Real) -> Real:
    return 2/sqrt(pi*s)*boys(0,q/s)
def pf(s: Real, q: Real) -> Real:
    return ph(s,q) if q<0.0000000000001 or s<=0 else erf(sqrt(q/s))/sqrt(q)
def me(b: Nat, i: Nat) -> Real:
    return msc(b)*mb(i)
assert all(0<sb(i) for i in range(10))
assert all(0<me(b,i) for b in range(501) for i in range(8))
sn = sum(sa(i)*sa(j)*sqrt(pi*(1/(sb(i)+sb(j))))**3 for i in range(10) for j in range(10))
@table(501)
def mn(b: Nat) -> Real:
    return sum(ma(b,i)*ma(b,j)*sqrt(pi*(1/(me(b,i)+me(b,j))))**3 for i in range(8) for j in range(8))
assert 0<sn
assert all(0<mn(b) for b in range(501))
@table(10,10)
def sw(i: Nat, j: Nat) -> Real:
    return 1/(sb(i)+sb(j))
@table(10,10)
def sm(i: Nat, j: Nat) -> Real:
    return 18/sn*(sa(i)*sa(j)*sqrt(pi*sw(i,j))**3)
@table(501,8,8)
def mw(b: Nat, i: Nat, j: Nat) -> Real:
    return 1/(me(b,i)+me(b,j))
@table(501,8,8)
def mm(b: Nat, i: Nat, j: Nat) -> Real:
    return 1/mn(b)*(ma(b,i)*ma(b,j)*sqrt(pi*mw(b,i,j))**3)
def two(i: Nat, j: Nat) -> Real:
    return 1 if j==i else 2
def pot(b: Nat, q: Real) -> Real:
    return sum(two(i,j)*sum(two(k,l)*(mm(b,i,j)*sm(k,l)*pf(mw(b,i,j)+sw(k,l),q)) for k in range(10) for l in range(k+1)) for i in range(8) for j in range(i+1))
@table(501)
def mself(b: Nat) -> Real:
    return sum(mm(b,i,j)*mm(b,k,l)*ph(mw(b,i,j)+mw(b,k,l),0) for i in range(8) for j in range(8) for k in range(8) for l in range(8))
sself = sum(sm(i,j)*sm(k,l)*ph(sw(i,j)+sw(k,l),0) for i in range(10) for j in range(10) for k in range(10) for l in range(10))
@table(2000001)
def rad(j: Nat) -> Real:
    return knot(j//100) if j%100==0 else knot(j//100)+(knot(j//100+1)-knot(j//100))*real(j%100)/100
def tail(b: Nat, d: Real) -> Real:
    return pot(b,d**2)-18/d
@table(500)
def rest(b: Nat) -> Real:
    return 12*tail(b,7.1004-rad((b+1)*4000))-mself(b)/2-mu()
@table(20000)
def vv(p: Nat) -> Real:
    return pot(p//40,rad((p+1)*100)**2)+rest(p//40)
assert 0<rad(0) and rad(0)<=0.001 and rad(2000000)<3.5502 and 0<=vv(0) and mu()<=show(13*tail(500,rad(2000000))-mself(500)/2)
assert all(rad(j)<rad(j+1) for j in range(2000000))
@table(100,3)
def lag(j: Nat, k: Nat) -> Real:
    t = real(j)/100
    return (1-t)*(1-2*t) if k==0 else 4*t*(1-t) if k==1 else t*(2*t-1)
def ip(l: Nat, j: Nat, a: Nat, b: Nat) -> Real:
    p = 2*(j//100)
    return PP(l,p,a,b) if j%100==0 else PP(l,p,a,b)*lag(j%100,0)+PP(l,p+1,a,b)*lag(j%100,1)+PP(l,p+2,a,b)*lag(j%100,2)
def st(l: Nat, j: Nat, a: Nat, b: Nat) -> Real:
    return ip(l,j,min(a,b),max(a,b))
def bb(l: Nat, j: Nat) -> Real:
    return real(l)*(real(l)+1)/2+min(rad(j)**2*vv(j//100),rad(j+1)**2*vv(j//100))-18*rad(j+1)
def cell(l: Nat, j: Nat, e: Nat, a: Nat, b: Nat) -> Real:
    return (rad(j)**2/2 if b==4 else 2*st(l,j+e,0,b)) if a==4 else (0 if b==4 else (st(l,j+1,a,b)-st(l,j,a,b))/(rad(j+1)-rad(j))+(2*sum(gg(l,j//100,k)*st(l,j+e,k+1,b) for k in range(3))+(bb(l,j) if b==0 else 0) if a==0 else 0))
assert all(psd(5,lambda a,b: cell(l,j,e,a,b)) for l in range(3) for j in range(2000000) for e in range(2))
assert all(10*rad(0)**2<=st(l,0,0,0) for l in range(3))
assert all(psd(4,lambda a,b: (1 if a==b and 0<a else 0)-st(l,2000000,a,b)) for l in range(3))
assert all(gg(2,p,k)==0 for p in range(20000) for k in range(3))
def cost(l: Nat) -> Real:
    return sum(gg(l,j//100,k)**2*(1/rad(j)-1/rad(j+1)) for k in range(3) for j in range(2000000))
assert -7173.4495<=show(234*mu()-13*sself/2-26*(cost(0)+3*cost(1)))

def nuc(A: Nat, k: Nat) -> Real:
    return (-6.04 if k==0 else 0 if k==1 else -3.733) if A==1 else (0 if k==0 else 3.733 if k==1 else -6.04) if A==2 else (0 if k==0 else -3.733 if k==1 else 6.04) if A==3 else (6.04 if k==0 else 0 if k==1 else 3.733) if A==4 else (0 if k==0 else 3.733 if k==1 else 6.04) if A==5 else (-3.733 if k==0 else 6.04 if k==1 else 0) if A==6 else (3.733 if k==0 else -6.04 if k==1 else 0) if A==7 else (0 if k==0 else -3.733 if k==1 else -6.04) if A==8 else (6.04 if k==0 else 0 if k==1 else -3.733) if A==9 else (3.733 if k==0 else 6.04 if k==1 else 0) if A==10 else (-3.733 if k==0 else -6.04 if k==1 else 0) if A==11 else (-6.04 if k==0 else 0 if k==1 else 3.733) if A==12 else 0
assert all(0<wd(g,i) for g in range(4) for i in range(18))
assert all(grp(o)<4 for o in range(9))
@table(13,4,18,3)
def cen(A: Nat, g: Nat, i: Nat, k: Nat) -> Real:
    return nuc(A,k)+off(g,i,k)
@table(13,13,4,4,18,18)
def dd(A: Nat, B: Nat, g: Nat, h: Nat, i: Nat, j: Nat) -> Real:
    return sum((cen(A,g,i,k)-cen(B,h,j,k))**2 for k in range(3))
@table(13,13,4,4,18,18)
def ov(A: Nat, B: Nat, g: Nat, h: Nat, i: Nat, j: Nat) -> Real:
    return ga(wd(g,i)+wd(h,j),dd(A,B,g,h,i,j))
@table(4,4,18,18)
def pw(g: Nat, h: Nat, i: Nat, j: Nat) -> Real:
    return wd(g,i)*wd(h,j)/(wd(g,i)+wd(h,j))
@table(13,13,4,4,18,18,3)
def pc(A: Nat, B: Nat, g: Nat, h: Nat, i: Nat, j: Nat, k: Nat) -> Real:
    return wd(h,j)/(wd(g,i)+wd(h,j))*cen(A,g,i,k)+wd(g,i)/(wd(g,i)+wd(h,j))*cen(B,h,j,k)
@table(13,13,4,4,18,18)
def hp(A: Nat, B: Nat, g: Nat, h: Nat, i: Nat, j: Nat) -> Real:
    return ov(A,B,g,h,i,j)*(3/(wd(g,i)+wd(h,j))-2*dd(A,B,g,h,i,j)/(wd(g,i)+wd(h,j))**2-18*sum(pf(pw(g,h,i,j),sum((pc(A,B,g,h,i,j,k)-nuc(C,k))**2 for k in range(3))) for C in range(13)))
@table(117,117)
def SS(a: Nat, b: Nat) -> Real:
    return sum(co(a%9,i)*co(b%9,j)*ov(a//9,b//9,grp(a%9),grp(b%9),i,j) for i in range(18) for j in range(18))
@table(117,117)
def HH(a: Nat, b: Nat) -> Real:
    return sum(co(a%9,i)*co(b%9,j)*hp(a//9,b//9,grp(a%9),grp(b%9),i,j) for i in range(18) for j in range(18))
def eri(A: Nat, B: Nat, g: Nat, h: Nat, u: Nat, v: Nat, i: Nat, j: Nat, m: Nat, n: Nat) -> Real:
    return ov(A,A,g,h,i,j)*ov(B,B,u,v,m,n)*pf(pw(g,h,i,j)+pw(u,v,m,n),sum((pc(A,A,g,h,i,j,k)-pc(B,B,u,v,m,n,k))**2 for k in range(3)))
@table(4,18,18)
def dm(g: Nat, i: Nat, j: Nat) -> Real:
    return sum(co(o,i)*co(o,j) if grp(o)==g else 0 for o in range(9))
def JJ(A: Nat, B: Nat) -> Real:
    return sum(dm(g,i,j)*dm(h,m,n)*eri(A,B,g,g,h,h,i,j,m,n) for g in range(4) for i in range(18) for j in range(18) for h in range(4) for m in range(18) for n in range(18))
def KK(A: Nat, a: Nat, b: Nat) -> Real:
    return sum(co(a,i)*co(b,j)*(co(a,m)*co(b,n))*eri(A,A,grp(a),grp(b),grp(a),grp(b),i,j,m,n) for i in range(18) for j in range(18) for m in range(18) for n in range(18))
j0 = JJ(0,0)
@table(9,9)
def k0(a: Nat, b: Nat) -> Real:
    return KK(0,a,b)
assert 0<lam()
assert psd(117,lambda a,b: lam()*SS(a,b)-(1 if a==b else 0))
assert psd(117,lambda a,b: -HH(a,b))
assert show(2*sum(((2 if a==b else 0)-SS(a,b))*HH(a,b) for a in range(117) for b in range(117))+lam()**2*(2*sum(two(A,B)*(j0 if A==B else JJ(A,B)) for A in range(13) for B in range(A+1))-sum(two(a,b)*k0(a,b) for A in range(13) for a in range(9) for b in range(a+1)))) + sum(18.0*18.0/sqrt(sum((nuc(A,k)-nuc(B,k))**2 for k in range(3))) if not A==B else 0 for A in range(13) for B in range(13))/2 < -6844.3749
```

The certificate's arrays, by value or by size: sa: 10; sb: 10; ma: 501 × 8; mb = [1.0, 1.15, 1.3, 1.45, 1.6, 1.75, 1.9, 2.05]; msc: 501; knot: 20001; PP: 3 × 40001 × 4 × 4; gg: 3 × 20000 × 3; mu = -0.66; wd: 4 × 18; off: 4 × 18 × 3; grp = [0, 0, 0, 1, 1, 2, 2, 3, 3]; co: 9 × 18; lam = 1.000126230805438.

The calls to `show` printed:

```text
[-0.4778513977138020664690835 +/- 4.10e-26]
[-7173.431934168709569247899 +/- 2.25e-22]
[-9635.430295369779408805712 +/- 6.25e-23]
```

## Proof

Comments that start with `-->` or `/->` are Lean's own output: what is new in the first goal and its hypotheses before the next tactic, apart from very long entries. In them, … is a subterm that hasn't changed since that goal or hypothesis was last shown.

```lean
section
open MeasureTheory Real Numerics
set_option maxHeartbeats 600000
set_option maxRecDepth 10000
noncomputable section
namespace Ar
section
variable {α ι : Type*} [MeasurableSpace α] {μ : Measure α} {f g : α → ℝ} {a b : ℝ}
structure HI (μ : Measure α) (f : α → ℝ) (a : ℝ) : Prop where
  i : Integrable f μ
  e : ∫ x, f x ∂μ = a
lemma HI.of (h : Integrable f μ) : HI μ f (∫ x, f x ∂μ) := ⟨h,rfl⟩
lemma HI.ne (h : ∫ x, f x ∂μ = a) (n : a ≠ 0) : HI μ f a := ⟨.of_integral_ne_zero (h ▸ n),h⟩
lemma HI.zero : HI μ (fun _ => 0) 0 := ⟨by simp,by simp⟩
lemma HI.add (h : HI μ f a) (k : HI μ g b) : HI μ (fun x => f x+g x) (a+b) := ⟨h.i.add k.i,by rw [integral_add h.i k.i,h.e,k.e]⟩
lemma HI.sub (h : HI μ f a) (k : HI μ g b) : HI μ (fun x => f x-g x) (a-b) := ⟨h.i.sub k.i,by rw [integral_sub h.i k.i,h.e,k.e]⟩
lemma HI.mul (h : HI μ f a) (c : ℝ) : HI μ (fun x => c*f x) (c*a) := ⟨h.i.const_mul c,by rw [integral_const_mul,h.e]⟩
lemma HI.sum (s : Finset ι) {f : ι → α → ℝ} {a : ι → ℝ} (h : ∀ i∈s, HI μ (f i) (a i)) : HI μ (fun x => ∑ i∈s, f i x) (∑ i∈s,a i) := …  -- left out, as it's much like another proof
lemma HI.S [Fintype ι] {f : ι → α → ℝ} {a : ι → ℝ} (h : ∀ i, HI μ (f i) (a i)) : HI μ (fun x => ∑ i, f i x) (∑ i,a i) := .sum _ fun i _ => h i
lemma HI.c (h : HI μ f a) (k : ∀ x, f x=g x) (l : a=b) : HI μ g b := by rwa [← funext k,← l]
lemma HI.le (h : HI μ f a) (k : HI μ g b) (l : ∀ᵐ x ∂μ, f x≤g x) : a≤b := by rw [← h.e,← k.e]; exact integral_mono_ae h.i k.i l
lemma HI.nn (h : HI μ f a) (l : ∀ x, 0≤f x) : 0≤a := HI.zero.le h (.of_forall l)
lemma HI.fub [MeasurableSpace ι] {ν : Measure ι} [SFinite μ] [SFinite ν] {F : α×ι → ℝ} (m : Measurable F) (n : ∀ x, 0≤F x)
    (h : ∀ᵐ x ∂μ, HI ν (fun y => F (x,y)) (f x)) (k : HI μ f a) : HI (μ.prod ν) F a := by
  have e : (fun x => ∫ y, F (x,y) ∂ν) =ᵐ[μ] f := h.mono fun x h => h.e
  have i : Integrable F (μ.prod ν) := (integrable_prod_iff m.aestronglyMeasurable).2 ⟨h.mono fun x h => h.i,by simpa only [Real.norm_of_nonneg (n _)] using k.i.congr e.symm⟩
  exact ⟨i,by rw [integral_prod _ i,integral_congr_ae e,k.e]⟩
lemma HI.right [MeasurableSpace ι] {ν : Measure ι} [SFinite μ] [SFinite ν] {F : ι×α → ℝ} (h : HI (ν.prod μ) F a) (e : ∀ᵐ x ∂μ, ∫ y, F (y,x) ∂ν = f x) : HI μ f a :=
  ⟨h.i.integral_prod_right.congr e,by rw [← integral_congr_ae e,← integral_prod_symm _ h.i,h.e]⟩
lemma HI.left [MeasurableSpace ι] {ν : Measure ι} [SFinite μ] [SFinite ν] {F : α×ι → ℝ} (h : HI (μ.prod ν) F a) : HI μ (fun x => ∫ y, F (x,y) ∂ν) a :=
  ⟨h.i.integral_prod_left,by rw [← integral_prod _ h.i,h.e]⟩
end
macro "sc" : tactic => `(tactic| repeat (with_reducible_and_instances refine Finset.sum_congr rfl fun _ _ => ?_))
lemma nsq (x : Space) : ‖x‖^2=∑ k, x k^2 := by simp [EuclideanSpace.norm_sq_eq]
def G (s : ℝ) (a x : Space) := ga s (‖x-a‖^2)
lemma ga0 (s q) : 0≤ga s q := by unfold ga; positivity
lemma G0 (s a x) : 0≤G s a x := ga0 _ _
lemma Gs (s a x) : G s a x=G s x a := by simp [G,norm_sub_rev]
variable {s t q : ℝ}
lemma Gi (h : 0<s) (a) : HI volume (G s a) 1 := by
  refine .ne ?_ one_ne_zero
  unfold G ga
  rw [integral_div,integral_sub_right_eq_self (fun x : Space => exp (-‖x‖^2/s))]
  simp_rw [show ∀ x:ℝ, -x/s= -s⁻¹*x from fun x => by ring]
  rw [GaussianFourier.integral_rexp_neg_mul_sq_norm (by positivity),div_eq_one_iff_eq (by positivity),sqrt_eq_rpow,← rpow_natCast,← rpow_mul (by positivity)]
  norm_num
def mid (s t : ℝ) (a b : Space) := (t/(s+t))•a+(s/(s+t))•b
lemma Gm (h : 0<s) (k : 0<t) (a b x) : G s a x*G t b x=ga (s+t) (‖a-b‖^2)*G (s*t/(s+t)) (mid s t a b) x := by
  unfold G ga
  rw [div_mul_div_comm,div_mul_div_comm,← exp_add,← exp_add,← mul_pow,← mul_pow,← sqrt_mul (by positivity),← sqrt_mul (by positivity)]
  congr 2
  · simp [nsq,mid,Fin.sum_univ_three]; field_simp; ring
  · congr 1; field_simp
lemma GG (h : 0<s) (k : 0<t) (a b) : HI volume (fun x => G s a x*G t b x) (ga (s+t) (‖a-b‖^2)) :=
  ((Gi (by positivity) _).mul _).c (fun x => (Gm h k a b x).symm) (mul_one _)
def ke (s q t : ℝ) := 2/√(π*s)*exp (-(q/s)*t^2)
lemma phk (s q) : ph s q=∫ t in (0:ℝ)..1, ke s q t := by simp [ph,boys,ke]
lemma phe (h : 0<s) (q) : ph s q=2/√π*∫ t in (0:ℝ)..(√s)⁻¹, exp (-q*t^2) := by
  have := intervalIntegral.smul_integral_comp_mul_left (fun t => exp (-q*t^2)) (a:=0) (b:=1) (√s)⁻¹
  simp only [mul_zero,mul_one] at this
  rw [← this]; simp only [ph,boys,mul_pow,inv_pow,sq_sqrt h.le,sqrt_mul pi_pos.le,smul_eq_mul]; ring_nf; congr 3; funext x; ring_nf
lemma pfe (s q) : pf s q=ph s q := by
  unfold pf; split_ifs with h; /-> h : q < 1e-13 ∨ s ≤ 0  ⊢ ph s q = ph s q -/ rfl
  --> h : ¬(q < 1e-13 ∨ s ≤ 0)  ⊢ erf √(q / s) / √q = ph s q
  push Not at h
  --> h : 1e-13 ≤ q ∧ 0 < s
  have q0 : 0<q := by linarith [h.1]
  have := intervalIntegral.smul_integral_comp_mul_left (fun t => exp (-t^2)) (a:=0) (b:=(√s)⁻¹) √q
  --> this : √q • ∫ (x : ℝ) in 0..(√s)⁻¹, rexp (-(√q * x) ^ 2) = ∫ (x : ℝ) in √q * 0..√q * (√s)⁻¹, rexp (-x ^ 2)
  rw [mul_zero] at this
  --> this : √q • ∫ (x : ℝ) in 0..(√s)⁻¹, rexp (-(√q * x) ^ 2) = ∫ (x : ℝ) in 0..√q * (√s)⁻¹, rexp (-x ^ 2)
  rw [phe h.2,Numerics.erf,sqrt_div q0.le,div_eq_mul_inv √q,← this]
  --> ⊢ (2 / √π * √q • ∫ (x : ℝ) in 0..(√s)⁻¹, rexp (-(√q * x) ^ 2)) / √q = 2 / √π * ∫ (t : ℝ) in 0..(√s)⁻¹, rexp (-q * t ^ 2)
  simp only [mul_pow,sq_sqrt q0.le,smul_eq_mul,neg_mul]; /-> ⊢ 2 / √π * (√q * ∫ (x : ℝ) in 0..(√s)⁻¹, rexp (-(q * x ^ 2))) / √q = 2 / √π * ∫ (t : ℝ) in 0..(√s)⁻¹, rexp (-(q * t ^ 2)) -/ field_simp
lemma phd (h : 0<s) (q) : HasDerivAt (fun s => ph s q) (-(π*ga s q)) s := …  -- left out, as it's proved elsewhere
open Set Filter Topology in
lemma phu (h : 0<s) (q) : HI (volume.restrict (Ioi 0)) (fun u => π*ga (s+u) q) (ph s q) := by
  have c : Continuous fun t => exp (-q*t^2) := by fun_prop
  have l : Tendsto (fun s => ph s q) atTop (𝓝 0) := by
    have := ((c.integral_hasStrictDerivAt 0 0).hasDerivAt.continuousAt.tendsto.comp (tendsto_inv_atTop_zero.comp tendsto_sqrt_atTop)).const_mul (2/√π)
    --> this : Tendsto (fun x => 2 / √π * ((fun u => ∫ (x : ℝ) in 0..u, rexp (-q * x ^ 2)) ∘ (fun r => r⁻¹) ∘ fun x => √x) x) atTop (𝓝 (2 / √π * ∫ (x : ℝ) in 0..0, rexp (-q * x ^ 2)))
    simp only [intervalIntegral.integral_same,mul_zero] at this
    --> this : Tendsto … atTop (𝓝 0)
    exact this.congr' ((eventually_gt_atTop 0).mono fun s h => (phe h q).symm)
  have l := (l.comp (tendsto_atTop_add_const_left _ s tendsto_id)).neg
  --> l : Tendsto (fun x => -((fun s => ph s q) ∘ fun x => s + id x) x) atTop (𝓝 (-0))
  have d : ∀ u∈Ici (0:ℝ), HasDerivAt (fun u => -ph (s+u) q) (π*ga (s+u) q) u := fun u (k:0≤u) => by
    --> u : ℝ;  k : 0 ≤ u  ⊢ HasDerivAt (fun u => -ph (s + u) q) (π * ga (s + u) q) u
    simpa using ((phd (s:=s+u) (by positivity) q).comp_const_add s u).fun_neg
  have n : ∀ u∈Ioi (0:ℝ), 0≤π*ga (s+u) q := fun u _ => mul_nonneg pi_pos.le (ga0 _ _)
  exact ⟨integrableOn_Ioi_deriv_of_nonneg' d n l,by simpa using integral_Ioi_of_hasDerivAt_of_nonneg' d n l⟩
lemma kei (h : 0<s) (k : 0<t) : HI (volume.restrict (Set.Ioi 0)) (ke s (t^2)) (1/t) := by
  refine .ne ?_ (by positivity)
  --> ⊢ ∫ (x : ℝ) in Set.Ioi 0, ke s (t ^ 2) x = 1 / t
  unfold ke
  --> ⊢ ∫ (x : ℝ) in Set.Ioi 0, 2 / √(π * s) * rexp (-(t ^ 2 / s) * x ^ 2) = 1 / t
  rw [integral_const_mul,integral_gaussian_Ioi,div_div_eq_mul_div,sqrt_div (by positivity),sqrt_sq k.le]; /-> ⊢ 2 / √(π * s) * (√(π * s) / t / 2) = 1 / t -/ field_simp
lemma cou (k : 0<t) : ∫ u in Set.Ioi 0, π*ga u (t^2)=1/t := by
  rw [← (kei one_pos k).e,← integral_comp_rpow_Ioi (ke 1 (t^2)) (p:= -(1/2)) (by norm_num)]
  refine setIntegral_congr_fun measurableSet_Ioi fun u (h:0<u) => ?_
  simp only [ke,ga,rpow_sub_one h.ne',rpow_neg h.le,← sqrt_eq_rpow,inv_pow,sq_sqrt h.le,sqrt_mul pi_pos.le]
  norm_num; field_simp; simp [sq_sqrt h.le,sq_sqrt pi_pos.le,mul_comm]
lemma GU (h : 0<s) (k : 0≤t) (a b) : HI ((volume.restrict (Set.Ioi (0:ℝ))).prod volume) (fun p => G s a p.2*(π*G (t+p.1) b p.2)) (ph (s+t) (‖a-b‖^2)) := by
  refine HI.fub (by unfold G ga; fun_prop) (fun _ => by unfold G ga; positivity) ?_ (phu (by positivity) _)
  --> ⊢ ∀ᵐ (x : ℝ) ∂volume.restrict (Set.Ioi 0), HI volume (fun y => G s a (x, y).2 * (π * G (t + (x, y).1) b (x, y).2)) (π * ga (s + t + x) (‖a - b‖ ^ 2))
  filter_upwards [ae_restrict_mem measurableSet_Ioi] with u (l:0<u)
  --> u : ℝ;  l : 0 < u
  --> ⊢ HI volume (fun y => G s a y * (π * G (t + u) b y)) (π * ga (s + t + u) (‖a - b‖ ^ 2))
  exact ((GG h (t:=t+u) (by positivity) a b).mul π).c (fun _ => by ring) (by rw [add_assoc])
lemma GC (h : 0<s) (a b) : HI volume (fun x => G s a x*(1/‖x-b‖)) (ph s (‖a-b‖^2)) := by
  have := GU h le_rfl a b
  --> this : HI ((volume.restrict (Set.Ioi 0)).prod volume) (fun p => G s a p.2 * (π * G (0 + p.1) b p.2)) (ph (s + 0) (‖a - b‖ ^ 2))
  simp only [add_zero,zero_add] at this
  --> this : HI ((volume.restrict (Set.Ioi 0)).prod volume) (fun p => G s a p.2 * (π * G p.1 b p.2)) (ph s (‖a - b‖ ^ 2))
  apply this.right
  --> ⊢ ∀ᵐ (x : Space), ∫ (y : ℝ) in Set.Ioi 0, G s a (y, x).2 * (π * G (y, x).1 b (y, x).2) = G s a x * (1 / ‖x - b‖)
  filter_upwards [(volume:Measure Space).ae_ne b] with x n
  --> x : Space;  n : x ≠ b  ⊢ ∫ (y : ℝ) in Set.Ioi 0, G s a x * (π * G y b x) = G s a x * (1 / ‖x - b‖)
  rw [integral_const_mul]; congr 1; /-> ⊢ ∫ (a : ℝ) in Set.Ioi 0, π * G a b x = 1 / ‖x - b‖ -/ exact cou (norm_sub_pos_iff.2 n)
lemma GP (h : 0<s) (k : 0<t) (a b) : HI volume (fun x => G s a x*ph t (‖x-b‖^2)) (ph (s+t) (‖a-b‖^2)) :=
  (GU h k.le a b).right (.of_forall fun x => ((phu k (‖x-b‖^2)).mul (G s a x)).e)
abbrev Co (f g : Space → ℝ) (v) := HI volume (fun p : Space×Space => f p.1*g p.2*(1/‖p.1-p.2‖)) v
lemma GCG (h : 0<s) (k : 0<t) (a b) : Co (G s a) (G t b) (ph (s+t) (‖a-b‖^2)) := by
  refine HI.fub (by unfold G ga; fun_prop) (fun _ => by unfold G ga; positivity) (.of_forall fun x => ?_) (GP h k a b)
  --> x : Space
  --> ⊢ HI volume (fun y => G s a (x, y).1 * G t b (x, y).2 * (1 / ‖(x, y).1 - (x, y).2‖)) (G s a x * ph t (‖x - b‖ ^ 2))
  exact ((GC k b x).mul (G s a x)).c (fun _ => by simp [norm_sub_rev,mul_assoc]) (by rw [norm_sub_rev])
structure Mix (Z : ℝ) where
  I : Type
  [f : Fintype I]
  m : I → ℝ
  s : I → ℝ
  p : ∀ i, 0<s i
  z : ∑ i, m i=Z
  n : ∀ q, 0≤q → 0≤∑ i, m i*ga (s i) q
attribute [instance] Mix.f
variable {Z W : ℝ}
def Mix.V (M : Mix Z) (q : ℝ) := ∑ i, M.m i*ph (M.s i) q
lemma Mix.gg (M : Mix Z) (N : Mix W) (a b) (h : 0≤t) : HI volume (fun x => (∑ i,M.m i*G (M.s i+t/2) a x)*∑ j,N.m j*G (N.s j+t/2) b x) (∑ i:M.I×N.I,M.m i.1*N.m i.2*ga (M.s i.1+N.s i.2+t) (‖a-b‖^2)) := by
  refine (HI.S fun i:M.I×N.I => (GG (s:=M.s i.1+t/2) (t:=N.s i.2+t/2) (by linarith [M.p i.1]) (by linarith [N.p i.2]) a b).mul (M.m i.1*N.m i.2)).c (fun x => ?_) ?_
  --> x : Space  ⊢ ∑ i, M.m i.1 * N.m i.2 * (G (M.s i.1 + t / 2) a x * G (N.s i.2 + t / 2) b x) = …
  · rw [Finset.sum_mul_sum,Fintype.sum_prod_type]; sc; /-> x✝³ : M.I;  x✝² : x✝³ ∈ Finset.univ;  x✝¹ : N.I;  x✝ : x✝¹ ∈ Finset.univ  ⊢ M.m (x✝³, x✝¹).1 * N.m (x✝³, x✝¹).2 * (G (M.s (x✝³, x✝¹).1 + t / 2) a x * G (N.s (x✝³, x✝¹).2 + t / 2) b x) = M.m x✝³ * G (M.s x✝³ + t / 2) a x * (N.m x✝¹ * G (N.s x✝¹ + t / 2) b x) -/ ring
  --> ⊢ ∑ i, M.m i.1 * N.m i.2 * ga (M.s i.1 + t / 2 + (N.s i.2 + t / 2)) (‖a - b‖ ^ 2) = ∑ i, …
  · sc; congr 2; /-> x✝¹ : M.I × N.I;  x✝ : x✝¹ ∈ Finset.univ  ⊢ M.s x✝¹.1 + t / 2 + (N.s x✝¹.2 + t / 2) = M.s x✝¹.1 + N.s x✝¹.2 + t -/ ring
@[reducible] def Mix.mul (M : Mix Z) (N : Mix W) : Mix (Z*W) where
  I := M.I×N.I
  m i := M.m i.1*N.m i.2
  s i := M.s i.1+N.s i.2
  p i := add_pos (M.p _) (N.p _)
  z := by simp only [Fintype.sum_prod_type,← Finset.sum_mul_sum,M.z,N.z]
  n q h := by
    --> ⊢ 0 ≤ ∑ i, M.m i.1 * N.m i.2 * ga (M.s i.1 + N.s i.2) q
    have := (M.gg N (EuclideanSpace.single 0 √q) 0 le_rfl).nn fun x => by simpa [G] using mul_nonneg (M.n _ (sq_nonneg _)) (N.n _ (sq_nonneg _))
    --> this : 0 ≤ ∑ i, M.m i.1 * N.m i.2 * ga (M.s i.1 + N.s i.2 + 0) (‖EuclideanSpace.single 0 √q - 0‖ ^ 2)
    simpa [sq_sqrt h] using this
lemma Mix.comm (M : Mix Z) (N : Mix W) (q) : (M.mul N).V q=(N.mul M).V q := by
  simp only [V,Fintype.sum_prod_type]; rw [Finset.sum_comm]; /-> ⊢ ∑ y, ∑ x, M.m x * N.m y * ph (M.s x + N.s y) q = ∑ x, ∑ x_1, N.m x * M.m x_1 * ph (N.s x + M.s x_1) q -/ simp only [mul_comm,add_comm]
lemma Mix.k (M : Mix Z) (q t) : HI (volume.restrict (Set.Ioi (q*t^2))) (fun u => 2*π*∑ i,M.m i*ga (M.s i) u) (∑ i,M.m i*ke (M.s i) q t) := by
  simp only [Finset.mul_sum]; refine .S fun i => ?_
  --> i : M.I
  --> ⊢ HI (volume.restrict (Set.Ioi (q * t ^ 2))) (fun u => 2 * π * (M.m i * ga (M.s i) u)) (M.m i * ke (M.s i) q t)
  have p := M.p i
  --> p : 0 < M.s i
  have n : -(M.s i)⁻¹<0 := by simpa
  refine ((HI.mk (integrableOn_exp_mul_Ioi n (q*t^2)) (integral_exp_mul_Ioi n _)).mul (2*π*M.m i/√(π*M.s i)^3)).c (fun u => by unfold ga; ring_nf) ?_
  --> ⊢ 2 * π * M.m i / √(π * M.s i) ^ 3 * (-rexp (-(M.s i)⁻¹ * (q * t ^ 2)) / -(M.s i)⁻¹) = M.m i * ke (M.s i) q t
  rw [ke,pow_succ _ 2,sq_sqrt (by positivity)]; /-> ⊢ 2 * π * M.m i / (π * M.s i * √(π * M.s i)) * … = M.m i * (2 / √(π * M.s i) * rexp (-(q / M.s i) * t ^ 2)) -/ field_simp
lemma Mix.k0 (M : Mix Z) (h : 0≤q) (t:ℝ) : ∀ᵐ u ∂volume.restrict (Set.Ioi (q*t^2)), 0≤2*π*∑ i,M.m i*ga (M.s i) u := by
  filter_upwards [ae_restrict_mem measurableSet_Ioi] with u l
  --> u : ℝ;  l : u ∈ Set.Ioi (q * t ^ 2)
  exact mul_nonneg (by positivity) (M.n _ (le_trans (by positivity) (le_of_lt l)))
lemma Mix.km (M : Mix Z) (h : 0≤q) (k : q≤t) (u) : ∑ i,M.m i*ke (M.s i) t u≤∑ i,M.m i*ke (M.s i) q u := by
  rw [← (M.k _ _).e,← (M.k _ _).e]
  --> ⊢ ∫ (x : ℝ) in Set.Ioi (t * u ^ 2), 2 * π * ∑ i, M.m i * ga (M.s i) x ≤ ∫ (x : ℝ) in Set.Ioi (q * u ^ 2), 2 * π * ∑ i, M.m i * ga (M.s i) x
  exact setIntegral_mono_set (M.k _ _).i (M.k0 h u) (Set.Ioi_subset_Ioi (by gcongr)).eventuallyLE
lemma Mix.v (M : Mix Z) (q) : HI (volume.restrict (Set.Ioc 0 1)) (fun t => ∑ i,M.m i*ke (M.s i) q t) (M.V q) :=
  .S fun i => .mul ⟨Continuous.integrableOn_Ioc (by unfold ke; fun_prop),by rw [phk,intervalIntegral.integral_of_le zero_le_one]⟩ _
lemma Mix.anti (M : Mix Z) (h : 0≤q) (k : q≤t) : M.V (t^2)≤M.V (q^2) := (M.v _).le (M.v _) (.of_forall (M.km (sq_nonneg _) (by gcongr)))
lemma Mix.tl (M : Mix Z) (h : 0<q) : HI (volume.restrict (Set.Ioi 1)) (fun t => ∑ i,M.m i*ke (M.s i) (q^2) t) (Z/q-M.V (q^2)) := by
  have a := HI.S fun i => (kei (M.p i) h).mul (M.m i)
  --> a : HI (volume.restrict (Set.Ioi 0)) (fun x => ∑ i, M.m i * ke (M.s i) (q ^ 2) x) (∑ i, M.m i * (1 / q))
  have b := IntegrableOn.mono_set a.i (Set.Ioi_subset_Ioi zero_le_one)
  --> b : IntegrableOn (fun x => ∑ i, M.m i * ke (M.s i) (q ^ 2) x) (Set.Ioi 1) volume
  have c := setIntegral_union Set.Ioc_disjoint_Ioi_same measurableSet_Ioi (M.v (q^2)).i b
  --> c : ∫ (x : ℝ) in Set.Ioc 0 1 ∪ Set.Ioi 1, ∑ i, M.m i * ke (M.s i) (q ^ 2) x = (∫ (x : ℝ) in Set.Ioc 0 1, ∑ i, M.m i * ke (M.s i) (q ^ 2) x) + ∫ (x : ℝ) in Set.Ioi 1, ∑ i, M.m i * ke (M.s i) (q ^ 2) x
  rw [Set.Ioc_union_Ioi_eq_Ioi zero_le_one,a.e,(M.v _).e,← Finset.sum_mul,M.z] at c
  --> c : Z * (1 / q) = M.V (q ^ 2) + ∫ (x : ℝ) in Set.Ioi 1, ∑ i, M.m i * ke (M.s i) (q ^ 2) x
  exact ⟨b,by linear_combination -c⟩
lemma Mix.le (M : Mix Z) (h : 0<q) : M.V (q^2)≤Z/q := sub_nonneg.1 ((M.tl h).nn fun t => HI.zero.le (M.k _ t) (M.k0 (sq_nonneg _) t))
lemma Mix.tm (M : Mix Z) (h : 0<q) (k : q≤t) : M.V (q^2)-Z/q≤M.V (t^2)-Z/t := by
  linarith [(M.tl (h.trans_le k)).le (M.tl h) (.of_forall (M.km (sq_nonneg _) (by gcongr)))]
lemma mixpsd {ι} [Fintype ι] (M : ι → Σ Z, Mix Z) (x : ι → Space) (w : ι → ℝ) : 0≤∑ a,∑ b,w a*w b*((M a).2.mul (M b).2).V (‖x a-x b‖^2) := by
  refine HI.zero.le (.S fun a => .S fun b => (HI.S fun i => (phu (((M a).2.mul (M b).2).p i) (‖x a-x b‖^2)).mul (((M a).2.mul (M b).2).m i)).mul (w a*w b)) ?_
  --> ⊢ ∀ᵐ (x_1 : ℝ) ∂volume.restrict (Set.Ioi 0), 0 ≤ ∑ i, ∑ i_1, w i * w i_1 * ∑ i_2, ((M i).snd.mul (M i_1).snd).m i_2 * (π * ga (((M i).snd.mul (M i_1).snd).s i_2 + x_1) (‖x i - x i_1‖ ^ 2))
  filter_upwards [ae_restrict_mem measurableSet_Ioi] with u (l:0<u)
  --> u : ℝ;  l : 0 < u
  --> ⊢ 0 ≤ ∑ i, ∑ i_1, w i * w i_1 * ∑ i_2, (M i).snd.m i_2.1 * (M i_1).snd.m i_2.2 * (π * ga ((M i).snd.s i_2.1 + (M i_1).snd.s i_2.2 + u) (‖x i - x i_1‖ ^ 2))
  have := (HI.S fun a => .S fun b => ((M a).2.gg (M b).2 (x a) (x b) l.le).mul (w a*w b)).nn fun y => by simp only [mul_mul_mul_comm (w _) (w _)]; rw [← Finset.sum_mul_sum]; /-> y : Space  ⊢ 0 ≤ (∑ i, w i * ∑ i_1, (M i).snd.m i_1 * G ((M i).snd.s i_1 + u / 2) (x i) y) * ∑ j, w j * ∑ j_1, (M j).snd.m j_1 * G ((M j).snd.s j_1 + u / 2) (x j) y -/ exact mul_self_nonneg _
  --> this : 0 ≤ ∑ i, ∑ i_1, w i * w i_1 * ∑ i_2, (M i).snd.m i_2.1 * (M i_1).snd.m i_2.2 * ga ((M i).snd.s i_2.1 + (M i_1).snd.s i_2.2 + u) (‖x i - x i_1‖ ^ 2)
  refine (mul_nonneg pi_pos.le this).trans_eq ?_
  --> ⊢ π * ∑ i, ∑ i_1, w i * w i_1 * ∑ i_2, … * … = ∑ i, ∑ i_1, w i * w i_1 * ∑ i_2, (M i).snd.m i_2.1 * (M i_1).snd.m i_2.2 * (π * ga ((M i).snd.s i_2.1 + (M i_1).snd.s i_2.2 + u) (‖x i - x i_1‖ ^ 2))
  simp only [Finset.mul_sum]; refine Finset.sum_congr rfl fun a _ => Finset.sum_congr rfl fun b _ => Finset.sum_congr rfl fun i _ => ?_; change _=w a*w b*((M a).2.m i.1*(M b).2.m i.2*(π*ga ((M a).2.s i.1+(M b).2.s i.2+u) (‖x a-x b‖^2))); /-> a : ι;  x✝² : a ∈ Finset.univ;  b : ι;  x✝¹ : b ∈ Finset.univ;  i : (M a).snd.I × (M b).snd.I;  x✝ : i ∈ Finset.univ  ⊢ π * (w a * w b * ((M a).snd.m i.1 * (M b).snd.m i.2 * ga ((M a).snd.s i.1 + (M b).snd.s i.2 + u) (‖x a - x b‖ ^ 2))) = w a * w b * ((M a).snd.m i.1 * (M b).snd.m i.2 * (π * ga ((M a).snd.s i.1 + (M b).snd.s i.2 + u) (‖x a - x b‖ ^ 2))) -/ ring
lemma tri {n} (f : Fin n → Fin n → ℝ) (h : ∀ i j, f i j=f j i) : ∑ i,∑ j,f i j=2*∑ i,∑ j∈Finset.Iio i,f i j+∑ i,f i i := …  -- left out, as it's much like another proof
lemma twos (n) (f : ℕ → ℕ → ℝ) (h : ∀ i<n,∀ j<n,f i j=f j i) : ∑ i∈Finset.range n,∑ j∈Finset.range (i+1),two i j*f i j=∑ i∈Finset.range n,∑ j∈Finset.range n,f i j := by
  induction n with
  | zero => simp
  | succ n ih =>
    rw [Finset.sum_range_succ,ih (by grind)]
    have : ∑ j∈Finset.range n,two n j*f n j=∑ j∈Finset.range n,(f n j+f j n) := Finset.sum_congr rfl fun j m => by
      have m := Finset.mem_range.1 m
      simp [two,m.ne,h n (by omega) j (by omega),two_mul]
    simp only [Finset.sum_range_succ,this,Finset.sum_add_distrib]; simp [two]; ring
def X (A : Fin 13) : Space := WithLp.toLp 2 fun k => nuc A k
lemma nucl : nuclei=List.ofFn fun A => ((18:ℝ),X A) := by
  simp [nuclei,List.ofFn_succ,X,funext_iff,Fin.forall_fin_succ,nuc]
lemma nrep {n} (x : Fin n → Space) : nuclearRepulsion (List.ofFn fun A => ((18:ℝ),x A))=(∑ i,∑ j,18*18/‖x i-x j‖)/2 := by
  induction n with
  --> x : Fin 0 → Space
  | zero => simp [nuclearRepulsion]
  | succ n ih =>
    --> ih : ∀ (x : Fin n → Space), nuclearRepulsion (List.ofFn fun A => (18, x A)) = (∑ i, ∑ j, 18 * 18 / ‖x i - x j‖) / 2
    --> x : Fin (n + 1) → Space
    rw [List.ofFn_succ,nuclearRepulsion,ih]
    --> ⊢ (List.map (fun m => (18, x 0).1 * m.1 / ‖(18, x 0).2 - m.2‖) (List.ofFn fun i => (18, x i.succ))).sum + (∑ i, ∑ j, 18 * 18 / ‖x i.succ - x j.succ‖) / 2 = …
    simp [Fin.sum_univ_succ,List.sum_ofFn,Finset.sum_add_distrib,norm_sub_rev (x 0)]; /-> ⊢ ∑ x_1, 18 * 18 / ‖x x_1.succ - x 0‖ + … = (∑ i, 18 * 18 / ‖x i.succ - x 0‖ + (∑ x_1, 18 * 18 / ‖x x_1.succ - x 0‖ + ∑ i, ∑ j, 18 * 18 / ‖x i.succ - x j.succ‖)) / 2 -/ ring
lemma Xd (A B) (h : A≠B) : 7.1004≤‖X A-X B‖ := by
  apply le_of_sq_le_sq _ (norm_nonneg _)
  --> ⊢ 7.1004 ^ 2 ≤ ‖X A - X B‖ ^ 2
  simp only [nsq,Fin.sum_univ_three,X,PiLp.sub_apply]
  --> ⊢ 7.1004 ^ 2 ≤ (nuc ↑A ↑0 - nuc ↑B ↑0) ^ 2 + (nuc ↑A ↑1 - nuc ↑B ↑1) ^ 2 + (nuc ↑A ↑2 - nuc ↑B ↑2) ^ 2
  fin_cases A <;> fin_cases B <;> first | exact absurd rfl h | norm_num [nuc]
def D (k : Fin 3) (f : Space → ℝ) (x) := fderiv ℝ f x (EuclideanSpace.single k 1)
def U (x : Space) := 18*∑ A,1/‖x-X A‖
lemma coul {n} (x : Fin n → Space) : coulomb nuclei x=(∑ i,∑ j,1/‖x i-x j‖)/2-∑ i,U (x i) := by
  rw [tri _ (fun i j => by rw [norm_sub_rev]),coulomb,nucl]
  --> ⊢ ∑ i, (∑ j < i, 1 / ‖x i - x j‖ - (List.map (fun n => n.1 / ‖x i - n.2‖) (List.ofFn fun A => (18, X A))).sum) = (2 * ∑ i, ∑ j < i, 1 / ‖x i - x j‖ + ∑ i, 1 / ‖x i - x i‖) / 2 - ∑ i, U (x i)
  simp only [List.map_ofFn,List.sum_ofFn]
  --> ⊢ ∑ x_1, (∑ j < x_1, 1 / ‖x x_1 - x j‖ - ∑ i, ((fun n => n.1 / ‖x x_1 - n.2‖) ∘ fun A => (18, X A)) i) = …
  simp [U,Finset.mul_sum _ _ (18:ℝ)]; /-> ⊢ ∑ x_1, ∑ x_2, 18 / ‖x x_1 - X x_2‖ = ∑ i, ∑ i_1, 18 * ‖x i - X i_1‖⁻¹ -/ rfl
lemma onsager {n} (x : Fin n → Space) (h : ∀ i j,i≠j → x i≠x j) (M : Fin n → Mix 1) (S : Mix 18) :
    ∑ i,(∑ A,((M i).mul S).V (‖x i-X A‖^2)-((M i).mul (M i)).V 0/2-U (x i))-13*(S.mul S).V 0/2≤coulomb nuclei x+nuclearRepulsion nuclei := by
  have k {n Z} (x : Fin n → Space) (h : ∀ i j,i≠j → 0<‖x i-x j‖) (M : Fin n → Mix Z) : ∑ i,∑ j,((M i).mul (M j)).V (‖x i-x j‖^2)≤∑ i,∑ j,(Z*Z/‖x i-x j‖+if i=j then ((M i).mul (M i)).V 0 else 0) := by
    gcongr with i _ j
    --> i : Fin n;  a✝¹ : i ∈ Finset.univ;  j : Fin n;  a✝ : j ∈ Finset.univ
    --> ⊢ ((M i).mul (M j)).V (‖x i - x j‖ ^ 2) ≤ Z * Z / ‖x i - x j‖ + if i = j then ((M i).mul (M i)).V 0 else 0
    by_cases e : i=j
    --> e : i = j
    · subst e; /-> ⊢ ((M i).mul (M i)).V (‖x i - x i‖ ^ 2) ≤ Z * Z / ‖x i - x i‖ + if i = i then ((M i).mul (M i)).V 0 else 0 -/ simp
    --> e : ¬i = j
    · simpa [e] using ((M i).mul (M j)).le (h i j e)
  have a := k x (fun i j e => norm_sub_pos_iff.2 (h i j e)) M
  --> a : ∑ i, ∑ j, ((M i).mul (M j)).V (‖x i - x j‖ ^ 2) ≤ ∑ i, ∑ j, (1 * 1 / ‖x i - x j‖ + if i = j then ((M i).mul (M i)).V 0 else 0)
  have b := k X (fun i j e => by linarith [Xd i j e]) fun _ => S
  --> b : ∑ i, ∑ j, (S.mul S).V (‖X i - X j‖ ^ 2) ≤ ∑ i, ∑ j, (18 * 18 / ‖X i - X j‖ + if i = j then (S.mul S).V 0 else 0)
  have c := mixpsd (Sum.elim (fun i => ⟨1,M i⟩) fun _:Fin 13 => ⟨18,S⟩) (Sum.elim x X) (Sum.elim (fun _ => 1) fun _ => -1)
  --> c : 0 ≤ ∑ a, ∑ b, Sum.elim (fun x => 1) (fun x => -1) a * Sum.elim (fun x => 1) (fun x => -1) b * ((Sum.elim (fun i => ⟨1, M i⟩) (fun x => ⟨18, S⟩) a).snd.mul (Sum.elim (fun i => ⟨1, M i⟩) (fun x => ⟨18, S⟩) b).snd).V (‖Sum.elim x X a - Sum.elim x X b‖ ^ 2)
  simp only [Fintype.sum_sum_type,Sum.elim_inl,Sum.elim_inr,one_mul,neg_mul,neg_neg,Finset.sum_neg_distrib,Finset.sum_add_distrib] at c
  --> c : 0 ≤ ∑ x_1, ∑ a₁, ((M x_1).mul (M a₁)).V (‖x x_1 - x a₁‖ ^ 2) + -∑ x_1, ∑ x_2, (S.mul (M x_2)).V (‖X x_1 - x x_2‖ ^ 2) + (-∑ x_1, ∑ x_2, ((M x_1).mul S).V (‖x x_1 - X x_2‖ ^ 2) + ∑ x, ∑ a₂, (S.mul S).V (‖X x - X a₂‖ ^ 2))
  change 0≤(∑ i,∑ j,((M i).mul (M j)).V (‖x i-x j‖^2))+ -(∑ A,∑ i,(S.mul (M i)).V (‖X A-x i‖^2))+(-(∑ i,∑ A,((M i).mul S).V (‖x i-X A‖^2))+∑ A,∑ B,(S.mul S).V (‖X A-X B‖^2)) at c
  have d : ∑ A,∑ i,(S.mul (M i)).V (‖X A-x i‖^2)=∑ i,∑ A,((M i).mul S).V (‖x i-X A‖^2) := by rw [Finset.sum_comm]; sc; /-> x✝³ : Fin n;  x✝² : x✝³ ∈ Finset.univ;  x✝¹ : Fin 13;  x✝ : x✝¹ ∈ Finset.univ  ⊢ (S.mul (M x✝³)).V (‖X x✝¹ - x x✝³‖ ^ 2) = ((M x✝³).mul S).V (‖x x✝³ - X x✝¹‖ ^ 2) -/ rw [Mix.comm,norm_sub_rev]
  rw [coul,nucl,nrep]
  --> ⊢ … ≤ (∑ i, ∑ j, 1 / ‖x i - x j‖) / 2 - ∑ i, U (x i) + (∑ i, ∑ j, 18 * 18 / ‖X i - X j‖) / 2
  simp [Finset.sum_add_distrib,← Finset.sum_div] at a b ⊢
  --> a : ∑ i, ∑ j, ((M i).mul (M j)).V (‖x i - x j‖ ^ 2) ≤ ∑ x_1, ∑ x_2, ‖x x_1 - x x_2‖⁻¹ + ∑ x, ((M x).mul (M x)).V 0
  --> b : ∑ i, ∑ j, (S.mul S).V (‖X i - X j‖ ^ 2) ≤ ∑ x, ∑ x_1, 18 * 18 / ‖X x - X x_1‖ + 13 * (S.mul S).V 0
  --> ⊢ ∑ x_1, ∑ A, ((M x_1).mul S).V (‖x x_1 - X A‖ ^ 2) ≤ (∑ x_1, ∑ x_2, ‖x x_1 - x x_2‖⁻¹) / 2 - ∑ x_1, U (x x_1) + … + 13 * (S.mul S).V 0 / 2 + ∑ x_1, U (x x_1) + (∑ i, ((M i).mul (M i)).V 0) / 2
  rw [d] at c
  --> c : 0 ≤ … + … + (-∑ i, ∑ A, ((M i).mul S).V (‖x i - X A‖ ^ 2) + …)
  norm_num only at b ⊢
  --> b : ∑ i, ∑ j, (S.mul S).V (‖X i - X j‖ ^ 2) ≤ ∑ x, ∑ x_1, 324 / ‖X x - X x_1‖ + 13 * (S.mul S).V 0
  --> ⊢ … ≤ … + (∑ x, ∑ x_1, 324 / ‖X x - X x_1‖) / 2 + 13 * (S.mul S).V 0 / 2 + ∑ x_1, U (x x_1) + (∑ i, ((M i).mul (M i)).V 0) / 2
  skip
  linarith
end Ar
end
end
section
open MeasureTheory Real Numerics
set_option maxHeartbeats 600000
set_option maxRecDepth 10000
noncomputable section
namespace Ar
open Finset
variable {N : ℕ}
abbrev Cf (N) := Fin N → Space
lemma insMP (i : Fin (N+1)) : MeasurePreserving (MeasurableEquiv.piFinSuccAbove (fun _ => Space) i) volume (volume.prod volume) := volume_preserving_piFinSuccAbove _ i
lemma HI.mp {α β} [MeasurableSpace α] [MeasurableSpace β] {μ ν f a} {e : α ≃ᵐ β} (h : HI ν f a) (m : MeasurePreserving e μ ν) : HI μ (fun x => f (e x)) a :=
  ⟨m.integrable_comp_of_integrable h.i,(m.integral_comp' f).trans h.e⟩
lemma HI.pr {α β} [MeasurableSpace α] [MeasurableSpace β] {μ:Measure α} {ν:Measure β} [SFinite μ] [SFinite ν] {f g a b} (h : HI μ f a) (k : HI ν g b) : HI (μ.prod ν) (fun x => f x.1*g x.2) (a*b) := ⟨h.i.mul_prod k.i,by rw [integral_prod_mul,h.e,k.e]⟩
lemma pr0 {f : Fin N → Space → ℝ} {a : Fin N → ℝ} (h : ∀ i,HI volume (f i) (a i)) : HI volume (fun x:Cf N => ∏ i,f i (x i)) (∏ i,a i) := …  -- left out, as it's much like another proof
lemma pr1 {f : Fin N → Space → ℝ} {a : Fin N → ℝ} (h : ∀ i,HI volume (f i) (a i)) (i) {g b} (k : HI volume g b) : HI volume (fun x:Cf N => g (x i)*∏ l,if l=i then 1 else f l (x l)) (b*∏ l,if l=i then 1 else a l) := by
  cases N with
  --> f : Fin 0 → Space → ℝ;  a : Fin 0 → ℝ;  h : ∀ (i : Fin 0), HI volume (f i) (a i);  i : Fin 0
  | zero => exact i.elim0
  | succ n =>
    --> n : ℕ;  f : Fin (n + 1) → Space → ℝ;  a : Fin (n + 1) → ℝ
    --> h : ∀ (i : Fin (n + 1)), HI volume (f i) (a i);  i : Fin (n + 1)
    refine ((k.pr (pr0 fun l => h (i.succAbove l))).mp (insMP i)).c (fun x => ?_) ?_ <;> simp [Fin.prod_univ_succAbove _ i,Fin.removeNth]
lemma pr2 {f : Fin N → Space → ℝ} {a : Fin N → ℝ} (h : ∀ i,HI volume (f i) (a i)) (i j) (e : j≠i) {g : Space×Space → ℝ} {b} (k : HI volume g b) : HI volume (fun x:Cf N => g (x i,x j)*∏ l,if l=i∨l=j then 1 else f l (x l)) (b*∏ l,if l=i∨l=j then 1 else a l) := by
  obtain _|_|n := N
  --> f : Fin 0 → Space → ℝ;  a : Fin 0 → ℝ;  h : ∀ (i : Fin 0), HI volume (f i) (a i);  i j : Fin 0
  · exact i.elim0
  --> f : Fin (0 + 1) → Space → ℝ;  a : Fin (0 + 1) → ℝ;  h : ∀ (i : Fin (0 + 1)), HI volume (f i) (a i)
  --> i j : Fin (0 + 1)
  · omega
  --> n : ℕ;  f : Fin (n + 1 + 1) → Space → ℝ;  a : Fin (n + 1 + 1) → ℝ
  --> h : ∀ (i : Fin (n + 1 + 1)), HI volume (f i) (a i);  i j : Fin (n + 1 + 1)
  obtain ⟨j,rfl⟩ := Fin.exists_succAbove_eq e
  --> j : Fin (n + 1);  e : i.succAbove j ≠ i
  --> ⊢ HI volume (fun x => g (x i, x (i.succAbove j)) * ∏ l, if l = i ∨ l = i.succAbove j then 1 else f l (x l)) (b * ∏ l, if l = i ∨ l = i.succAbove j then 1 else a l)
  have A := (k.pr (pr0 fun l => h (i.succAbove (j.succAbove l)))).mp ((measurePreserving_prodAssoc volume volume volume).symm _)
  --> A : HI (volume.prod (volume.prod volume)) (fun x => g (MeasurableEquiv.prodAssoc.symm x).1 * ∏ i_1, f (i.succAbove (j.succAbove i_1)) ((MeasurableEquiv.prodAssoc.symm x).2 i_1)) (b * ∏ i_1, a (i.succAbove (j.succAbove i_1)))
  have B := A.mp (e:=(MeasurableEquiv.refl Space).prodCongr (MeasurableEquiv.piFinSuccAbove (fun _ => Space) j)) ((MeasurePreserving.id volume).prod (insMP j))
  --> B : HI (volume.prod volume) (fun x => g (MeasurableEquiv.prodAssoc.symm (((MeasurableEquiv.refl Space).prodCongr (MeasurableEquiv.piFinSuccAbove (fun x => Space) j)) x)).1 * ∏ i_1, f (i.succAbove (j.succAbove i_1)) ((MeasurableEquiv.prodAssoc.symm (((MeasurableEquiv.refl Space).prodCongr (MeasurableEquiv.piFinSuccAbove (fun x => Space) j)) x)).2 i_1)) (b * ∏ i_1, a (i.succAbove (j.succAbove i_1)))
  refine (B.mp (insMP i)).c (fun x => ?_) ?_ <;> simp [Fin.prod_univ_succAbove _ i,Fin.prod_univ_succAbove _ j]
  --> x : Fin (n + 1 + 1) → Space  ⊢ (long)
  rfl
def DD (i : Fin N) (k : Fin 3) (f : Cf N → ℝ) (x) := fderiv ℝ f x (Pi.single i (EuclideanSpace.single k 1))
lemma Dup {f : Cf N → ℝ} (h : Differentiable ℝ f) (x i k y) : D k (fun y => f (Function.update x i y)) y=DD i k f (Function.update x i y) := by
  have := ((h _).hasFDerivAt.comp y (hasFDerivAt_update (𝕜:=ℝ) x (i:=i) y)).fderiv
  --> this : fderiv ℝ (f ∘ Function.update x i) y = fderiv ℝ f (Function.update x i y) ∘SL ContinuousLinearMap.pi (Pi.single i (ContinuousLinearMap.id ℝ Space))
  unfold D DD; erw [this]; simp only [ContinuousLinearMap.comp_apply]; congr 1; funext j
  --> j : Fin N
  --> ⊢ (ContinuousLinearMap.pi (Pi.single i (ContinuousLinearMap.id ℝ Space))) (EuclideanSpace.single k 1) j = Pi.single i (EuclideanSpace.single k 1) j
  by_cases e : j=i
  --> e : j = i
  · subst e; /-> this : fderiv ℝ (f ∘ Function.update x j) y = fderiv ℝ f (Function.update x j y) ∘SL ContinuousLinearMap.pi (Pi.single j (ContinuousLinearMap.id ℝ Space))  ⊢ (ContinuousLinearMap.pi (Pi.single j (ContinuousLinearMap.id ℝ Space))) (EuclideanSpace.single k 1) j = Pi.single j (EuclideanSpace.single k 1) j -/ simp
  --> e : ¬j = i
  · simp [e]
section
open Equiv Classical
variable (sp : Fin N → Prop)
def SG : Subgroup (Perm (Fin N)) where
  carrier := {σ | ∀ i,sp (σ i) ↔ sp i}
  one_mem' _ := Iff.rfl
  mul_mem' a b i := (a _).trans (b i)
  inv_mem' {σ} a i := by simpa using (a (σ⁻¹ i)).symm
variable {sp}
def sg (σ : SG sp) : ℝ := (Perm.sign σ.1:ℤ)
lemma sg2 (σ : SG sp) : sg σ*sg σ=1 := by unfold sg; rcases Int.units_eq_one_or (Perm.sign σ.1) with h|h <;> simp [h]
def swp {i j} (h : sp i ↔ sp j) : SG sp := ⟨swap i j,fun k => by grind⟩
lemma sgs {i j} (h : sp i ↔ sp j) (n : i≠j) (σ) : sg (σ*swp h)= -sg σ := by simp [sg,swp,n]
lemma agree (σ τ : Perm (Fin N)) (i j) (h : ∀ l,l≠i → l≠j → σ l=τ l) : τ=σ ∨ τ=σ*swap i j := …  -- left out, as it's much like another proof
variable (sp) (φ : Fin N → Space → ℝ)
def sl (x : Cf N) := ∑ σ:SG sp,sg σ*∏ l,φ (σ.1 l) (x l)
def sl1 (f : Fin N → Space → ℝ) (i) (x : Cf N) := ∑ σ:SG sp,(sg σ*∏ l,if l=i then 1 else φ (σ.1 l) (x l))*f (σ.1 i) (x i)
lemma pe (f : Fin N → ℝ) (i) : ∏ l,f l=(∏ l,if l=i then 1 else f l)*f i := by simp [prod_ite,filter_ne',prod_erase_mul]
lemma sle (i x) : sl sp φ x=sl1 sp φ φ i x := by unfold sl sl1; sc; /-> x✝¹ : ↥(SG sp);  x✝ : x✝¹ ∈ univ  ⊢ sg x✝¹ * ∏ l, φ (↑x✝¹ l) (x l) = (sg x✝¹ * ∏ l, if l = i then 1 else φ (↑x✝¹ l) (x l)) * φ (↑x✝¹ i) (x i) -/ rw [pe _ i,mul_assoc]
lemma sld (h : ∀ a,ContDiff ℝ (⊤:ℕ∞) (φ a)) : ContDiff ℝ (⊤:ℕ∞) (sl sp φ) := by unfold sl; /-> ⊢ ContDiff ℝ ↑⊤ fun x => ∑ σ, sg σ * ∏ l, φ (↑σ l) (x l) -/ fun_prop
lemma Dsum {ι} [Fintype ι] (c : ι → ℝ) (f : ι → Space → ℝ) (h : ∀ a,ContDiff ℝ (⊤:ℕ∞) (f a)) (k x) : D k (fun y => ∑ a,c a*f a y) x=∑ a,c a*D k (f a) x := by
  unfold D; rw [(HasFDerivAt.fun_sum fun a _ => (((h a).differentiable (by simp) x).hasFDerivAt.const_mul (c a))).fderiv]; /-> ⊢ (∑ i, c i • fderiv ℝ (f i) x) (EuclideanSpace.single k 1) = ∑ a, c a * (fderiv ℝ (f a) x) (EuclideanSpace.single k 1) -/ simp
lemma slD (h : ∀ a,ContDiff ℝ (⊤:ℕ∞) (φ a)) (i k x) : DD i k (sl sp φ) x=sl1 sp φ (fun a => D k (φ a)) i x := by
  have := Dup ((sld sp φ h).differentiable (by simp)) x i k (x i)
  --> this : D k (fun y => sl sp φ (Function.update x i y)) (x i) = DD i k (sl sp φ) (Function.update x i (x i))
  rw [Function.update_eq_self] at this
  --> this : D k (fun y => sl sp φ (Function.update x i y)) (x i) = DD i k (sl sp φ) x
  rw [← this,sl1,← Dsum _ _ fun σ:SG sp => h (σ.1 i)]
  --> ⊢ D k (fun y => sl sp φ (Function.update x i y)) (x i) = D k (fun y => ∑ a, (sg a * ∏ l, if l = i then 1 else φ (↑a l) (x l)) * φ (↑a i) y) (x i)
  congr 1; funext y; rw [sle _ _ i]; /-> y : Space  ⊢ sl1 sp φ φ i (Function.update x i y) = ∑ a, (sg a * ∏ l, if l = i then 1 else φ (↑a l) (x l)) * φ (↑a i) y -/ simp +contextual [sl1]
lemma slP {i j} (n : i≠j) (h : sp i ↔ sp j) (x : Cf N) : sl sp φ (x∘swap i j)= -sl sp φ x := by
  unfold sl; rw [← Equiv.sum_comp (Equiv.mulRight (swp h)),← sum_neg_distrib]; sc
  --> x✝¹ : ↥(SG sp);  x✝ : x✝¹ ∈ univ
  --> ⊢ sg ((Equiv.mulRight (swp h)) x✝¹) * ∏ l, φ (↑((Equiv.mulRight (swp h)) x✝¹) l) ((x ∘ ⇑(swap i j)) l) = -(sg x✝¹ * ∏ l, φ (↑x✝¹ l) (x l))
  rw [← Equiv.prod_comp (swap i j)]; simp only [Equiv.coe_mulRight,sgs h n]; /-> ⊢ -sg x✝¹ * ∏ i_1, φ (↑(x✝¹ * swp h) ((swap i j) i_1)) ((x ∘ ⇑(swap i j)) ((swap i j) i_1)) = -(sg x✝¹ * ∏ l, φ (↑x✝¹ l) (x l)) -/ simp [swp]
lemma pim (p : Fin N → Prop) [DecidablePred p] (f g : Fin N → ℝ) : (∏ l,if p l then 1 else f l*g l)=(∏ l,if p l then 1 else f l)*∏ l,if p l then 1 else g l := by
  rw [← prod_mul_distrib]; congr 1; funext l; split_ifs <;> simp
variable (O : ∀ a b,(sp a ↔ sp b) → HI volume (fun x => φ a x*φ b x) (if a=b then 1 else 0))
include O
lemma SC1 (f : Fin N → Space → ℝ) (v : Space → ℝ) (h : ∀ a b,Integrable fun x => f a x*f b x*v x) (i) :
    HI volume (fun x => sl1 sp φ f i x^2*v (x i)) (∑ σ:SG sp,∫ x,f (σ.1 i) x*f (σ.1 i) x*v x) := by
  refine (HI.S fun σ:SG sp => .S fun τ:SG sp => (pr1 (fun l => O _ _ ((σ.2 l).trans (τ.2 l).symm)) i (.of (h (σ.1 i) (τ.1 i)))).mul (sg σ*sg τ)).c (fun x => ?_) ?_
  --> x : Cf N
  --> ⊢ ∑ i_1, ∑ i_2, sg i_1 * sg i_2 * (f (↑i_1 i) (x i) * f (↑i_2 i) (x i) * v (x i) * ∏ l, if l = i then 1 else φ (↑i_1 l) (x l) * φ (↑i_2 l) (x l)) = sl1 sp φ f i x ^ 2 * v (x i)
  · rw [sq,sl1,sum_mul_sum]; simp only [sum_mul,pim]; sc; /-> x✝³ : ↥(SG sp);  x✝² : x✝³ ∈ univ;  x✝¹ : ↥(SG sp);  x✝ : x✝¹ ∈ univ  ⊢ sg x✝³ * sg x✝¹ * (f (↑x✝³ i) (x i) * f (↑x✝¹ i) (x i) * v (x i) * ((∏ l, if l = i then 1 else φ (↑x✝³ l) (x l)) * ∏ l, if l = i then 1 else φ (↑x✝¹ l) (x l))) = (sg x✝³ * ∏ l, if l = i then 1 else φ (↑x✝³ l) (x l)) * f (↑x✝³ i) (x i) * ((sg x✝¹ * ∏ l, if l = i then 1 else φ (↑x✝¹ l) (x l)) * f (↑x✝¹ i) (x i)) * v (x i) -/ ring
  --> ⊢ ∑ i_1, ∑ i_2, sg i_1 * sg i_2 * ((∫ (x : Space), f (↑i_1 i) x * f (↑i_2 i) x * v x) * ∏ l, if l = i then 1 else if ↑i_1 l = ↑i_2 l then 1 else 0) = ∑ σ, …
  refine sum_congr rfl fun σ _ => ?_
  --> σ : ↥(SG sp);  x✝ : σ ∈ univ
  --> ⊢ ∑ i_1, sg σ * sg i_1 * ((∫ (x : Space), f (↑σ i) x * f (↑i_1 i) x * v x) * ∏ l, if l = i then 1 else if ↑σ l = ↑i_1 l then 1 else 0) = …
  rw [Fintype.sum_eq_single σ]
  --> ⊢ sg σ * sg σ * ((∫ (x : Space), f (↑σ i) x * f (↑σ i) x * v x) * ∏ l, if l = i then 1 else if ↑σ l = ↑σ l then 1 else 0) = …
  · simp [sg2]
  --> ⊢ ∀ (x : ↥(SG sp)), x ≠ σ → sg σ * sg x * ((∫ (x_1 : Space), f (↑σ i) x_1 * f (↑x i) x_1 * v x_1) * ∏ l, if l = i then 1 else if ↑σ l = ↑x l then 1 else 0) = 0
  intro τ n
  --> τ : ↥(SG sp);  n : τ ≠ σ
  --> ⊢ sg σ * sg τ * ((∫ (x : Space), f (↑σ i) x * f (↑τ i) x * v x) * ∏ l, if l = i then 1 else if ↑σ l = ↑τ l then 1 else 0) = 0
  obtain ⟨l,a,b⟩ : ∃ l,l≠i ∧ σ.1 l≠τ.1 l := by
    by_contra! c
    --> c : ∀ (l : Fin N), l ≠ i → ↑σ l = ↑τ l  ⊢ False
    rcases agree σ.1 τ.1 i i (fun l a _ => c l a) with e|e <;> apply n <;> ext l <;> simp [e]
  rw [prod_eq_zero (mem_univ l) (by simp [a,b])]; /-> ⊢ sg σ * sg τ * ((∫ (x : Space), f (↑σ i) x * f (↑τ i) x * v x) * 0) = 0 -/ simp
lemma SC2 (E : Fin N → Fin N → Fin N → Fin N → ℝ) (h : ∀ a b c d,Co (fun x => φ a x*φ b x) (fun x => φ c x*φ d x) (E a b c d)) (i j) :
    HI volume (fun x => 1/‖x i-x j‖*sl sp φ x^2) (∑ σ:SG sp,(E (σ.1 i) (σ.1 i) (σ.1 j) (σ.1 j)-if (sp (σ.1 i) ↔ sp (σ.1 j)) then E (σ.1 i) (σ.1 j) (σ.1 j) (σ.1 i) else 0)) := by
  by_cases n : j=i
  --> n : j = i
  · simpa [n] using HI.zero
  --> n : ¬j = i
  have p (f : Fin N → ℝ) : ∏ l,f l=(∏ l,if l=i∨l=j then 1 else f l)*f j*f i := by
    rw [pe f i,pe _ j,if_neg n]; congr 3; /-> ⊢ (fun l => if l = j then 1 else if l = i then 1 else f l) = fun l => if l = i ∨ l = j then 1 else f l -/ grind
  refine (HI.S fun σ:SG sp => .S fun τ:SG sp => (pr2 (fun l => O _ _ ((σ.2 l).trans (τ.2 l).symm)) i j n (h (σ.1 i) (τ.1 i) (σ.1 j) (τ.1 j))).mul (sg σ*sg τ)).c (fun x => ?_) ?_
  --> x : Cf N
  --> ⊢ ∑ i_1, ∑ i_2, sg i_1 * sg i_2 * ((fun x => φ (↑i_1 i) x * φ (↑i_2 i) x) (x i, x j).1 * (fun x => φ (↑i_1 j) x * φ (↑i_2 j) x) (x i, x j).2 * (1 / ‖(x i, x j).1 - (x i, x j).2‖) * ∏ l, if l = i ∨ l = j then 1 else φ (↑i_1 l) (x l) * φ (↑i_2 l) (x l)) = 1 / ‖x i - x j‖ * sl sp φ x ^ 2
  · rw [sq,sl,sum_mul_sum]; simp only [mul_sum,pim]
    --> ⊢ ∑ x_1, ∑ x_2, sg x_1 * sg x_2 * (φ (↑x_1 i) (x i) * φ (↑x_2 i) (x i) * (φ (↑x_1 j) (x j) * φ (↑x_2 j) (x j)) * (1 / ‖x i - x j‖) * ((∏ l, if l = i ∨ l = j then 1 else φ (↑x_1 l) (x l)) * ∏ l, if l = i ∨ l = j then 1 else φ (↑x_2 l) (x l))) = ∑ x_1, ∑ i_1, 1 / ‖x i - x j‖ * ((sg x_1 * ∏ l, φ (↑x_1 l) (x l)) * (sg i_1 * ∏ l, φ (↑i_1 l) (x l)))
    refine sum_congr rfl fun σ _ => sum_congr rfl fun τ _ => ?_
    --> σ : ↥(SG sp);  x✝¹ : σ ∈ univ;  τ : ↥(SG sp);  x✝ : τ ∈ univ
    --> ⊢ sg σ * sg τ * (φ (↑σ i) (x i) * φ (↑τ i) (x i) * (φ (↑σ j) (x j) * φ (↑τ j) (x j)) * (1 / ‖x i - x j‖) * ((∏ l, if l = i ∨ l = j then 1 else φ (↑σ l) (x l)) * ∏ l, if l = i ∨ l = j then 1 else φ (↑τ l) (x l))) = 1 / ‖x i - x j‖ * ((sg σ * ∏ l, φ (↑σ l) (x l)) * (sg τ * ∏ l, φ (↑τ l) (x l)))
    rw [p fun l => φ (σ.1 l) (x l),p fun l => φ (τ.1 l) (x l)]; /-> ⊢ … = 1 / ‖x i - x j‖ * (sg σ * ((∏ l, if l = i ∨ l = j then 1 else φ (↑σ l) (x l)) * φ (↑σ j) (x j) * φ (↑σ i) (x i)) * (sg τ * ((∏ l, if l = i ∨ l = j then 1 else φ (↑τ l) (x l)) * φ (↑τ j) (x j) * φ (↑τ i) (x i)))) -/ ring
  --> ⊢ ∑ i_1, ∑ i_2, sg i_1 * sg i_2 * (E (↑i_1 i) (↑i_2 i) (↑i_1 j) (↑i_2 j) * ∏ l, if l = i ∨ l = j then 1 else if ↑i_1 l = ↑i_2 l then 1 else 0) = ∑ σ, …
  refine sum_congr rfl fun σ _ => ?_
  --> σ : ↥(SG sp);  x✝ : σ ∈ univ
  --> ⊢ ∑ i_1, sg σ * sg i_1 * (E (↑σ i) (↑i_1 i) (↑σ j) (↑i_1 j) * ∏ l, if l = i ∨ l = j then 1 else if ↑σ l = ↑i_1 l then 1 else 0) = E (↑σ i) (↑σ i) (↑σ j) (↑σ j) - …
  have z (τ : SG sp) (a : τ≠σ) (b : τ.1≠σ.1*swap i j) : (∏ l,if l=i∨l=j then (1:ℝ) else if σ.1 l=τ.1 l then 1 else 0)=0 := by
    have := mt (agree σ.1 τ.1 i j) (by simp [a,b])
    --> this : ¬∀ (l : Fin N), l ≠ i → l ≠ j → ↑σ l = ↑τ l
    push Not at this
    --> this : ∃ l, l ≠ i ∧ l ≠ j ∧ ↑σ l ≠ ↑τ l
    obtain ⟨l,a,b,c⟩ := this
    --> l : Fin N;  a : l ≠ i;  b : l ≠ j;  c : ↑σ l ≠ ↑τ l
    exact prod_eq_zero (mem_univ l) (by simp [a,b,c])
  simp only [σ.2 i,σ.2 j]
  --> ⊢ … = E (↑σ i) (↑σ i) (↑σ j) (↑σ j) - if sp i ↔ sp j then E (↑σ i) (↑σ j) (↑σ j) (↑σ i) else 0
  by_cases s : sp i ↔ sp j
  --> s : sp i ↔ sp j
  · rw [if_pos s,Fintype.sum_eq_add σ (σ*swp s) (by simp [swp,Subtype.ext_iff,Ne.symm n]),sgs s (Ne.symm n),prod_eq_one (by simp),prod_eq_one]
    --> ⊢ sg σ * sg σ * (E (↑σ i) (↑σ i) (↑σ j) (↑σ j) * 1) + sg σ * -sg σ * (E (↑σ i) (↑(σ * swp s) i) (↑σ j) (↑(σ * swp s) j) * 1) = E (↑σ i) (↑σ i) (↑σ j) (↑σ j) - E (↑σ i) (↑σ j) (↑σ j) (↑σ i)
    · simp [sg2,swp,sub_eq_add_neg]
    --> ⊢ ∀ x ∈ univ, (if x = i ∨ x = j then 1 else if ↑σ x = ↑(σ * swp s) x then 1 else 0) = 1
    · intro l _; simp [swp]; /-> l : Fin N;  a✝ : l ∈ univ  ⊢ ¬l = i → ¬l = j → l = (swap i j) l -/ grind
    --> ⊢ ∀ (x : ↥(SG sp)), x ≠ σ ∧ x ≠ σ * swp s → sg σ * sg x * (E (↑σ i) (↑x i) (↑σ j) (↑x j) * ∏ l, if l = i ∨ l = j then 1 else if ↑σ l = ↑x l then 1 else 0) = 0
    · intro τ a; rw [z τ a.1 fun e => a.2 (Subtype.ext e)]; /-> τ : ↥(SG sp);  a : τ ≠ σ ∧ τ ≠ σ * swp s  ⊢ sg σ * sg τ * (E (↑σ i) (↑τ i) (↑σ j) (↑τ j) * 0) = 0 -/ simp
  --> s : ¬(sp i ↔ sp j)
  · rw [if_neg s,Fintype.sum_eq_single σ]
    --> ⊢ sg σ * sg σ * (E (↑σ i) (↑σ i) (↑σ j) (↑σ j) * ∏ l, if l = i ∨ l = j then 1 else if ↑σ l = ↑σ l then 1 else 0) = E (↑σ i) (↑σ i) (↑σ j) (↑σ j) - 0
    · simp [sg2]
    --> ⊢ ∀ (x : ↥(SG sp)), x ≠ σ → sg σ * sg x * (E (↑σ i) (↑x i) (↑σ j) (↑x j) * ∏ l, if l = i ∨ l = j then 1 else if ↑σ l = ↑x l then 1 else 0) = 0
    intro τ a; rw [z τ a]; /-> τ : ↥(SG sp);  a : τ ≠ σ  ⊢ sg σ * sg τ * (E (↑σ i) (↑τ i) (↑σ j) (↑τ j) * 0) = 0 -/ simp
    --> τ : ↥(SG sp);  a : τ ≠ σ  ⊢ ↑τ ≠ ↑σ * swap i j
    intro e; have := τ.2 i; rw [e] at this; simp [σ.2 j] at this; /-> e : ↑τ = ↑σ * swap i j;  this : sp j ↔ sp i  ⊢ False -/ exact s this.symm
omit O in
lemma sgsum (f : Fin N → ℝ) : ∑ i,∑ σ:SG sp,f (σ.1 i)=Fintype.card (SG sp)*∑ i,f i := by
  rw [sum_comm]; /-> ⊢ ∑ y, ∑ x, f (↑y x) = ↑(Fintype.card ↥(SG sp)) * ∑ i, f i -/ simp [Equiv.sum_comp]
def cg : ℝ := Fintype.card (SG sp)
omit O in
lemma cg0 : 0<cg sp := Nat.cast_pos.2 Fintype.card_pos
lemma SC0 (h : ∀ a b,Integrable fun x => φ a x*φ b x) (i : Fin N) : HI volume (fun x => sl sp φ x^2) (cg sp) := by
  simpa [← sle,(O _ _ Iff.rfl).e,cg] using SC1 sp φ O φ (fun _ => 1) (by simpa using h) i
lemma SC1' (f : Fin N → Space → ℝ) (v : Space → ℝ) (h : ∀ a b,Integrable fun x => f a x*f b x*v x) :
    HI volume (fun x => ∑ i,sl1 sp φ f i x^2*v (x i)) (cg sp*∑ a,∫ x,f a x*f a x*v x) :=
  (HI.S (SC1 sp φ O f v h)).c (fun _ => rfl) (sgsum sp fun a => ∫ x,f a x*f a x*v x)
lemma SC2' (E : Fin N → Fin N → Fin N → Fin N → ℝ) (h : ∀ a b c d,Co (fun x => φ a x*φ b x) (fun x => φ c x*φ d x) (E a b c d)) :
    HI volume (fun x => ∑ i,∑ j,1/‖x i-x j‖*sl sp φ x^2) (cg sp*∑ a,∑ b,(E a a b b-if (sp a ↔ sp b) then E a b b a else 0)) := by
  refine (HI.S fun i => .S (SC2 sp φ O E h i)).c (fun _ => rfl) ?_
  --> ⊢ ∑ i, ∑ i_1, ∑ σ, (E (↑σ i) (↑σ i) (↑σ i_1) (↑σ i_1) - if sp (↑σ i) ↔ sp (↑σ i_1) then E (↑σ i) (↑σ i_1) (↑σ i_1) (↑σ i) else 0) = cg sp * …
  rw [cg,← sgsum]; refine sum_congr rfl fun i _ => ?_
  --> i : Fin N;  x✝ : i ∈ univ
  --> ⊢ … = ∑ σ, ∑ b, (E (↑σ i) (↑σ i) b b - if sp (↑σ i) ↔ sp b then E (↑σ i) b b (↑σ i) else 0)
  rw [sum_comm]; /-> ⊢ ∑ y, ∑ x, (E (↑y i) (↑y i) (↑y x) (↑y x) - if sp (↑y i) ↔ sp (↑y x) then E (↑y i) (↑y x) (↑y x) (↑y i) else 0) = … -/ exact sum_congr rfl fun σ _ => Fintype.sum_equiv σ.1 _ _ fun _ => rfl
end
lemma kin (f : Cf N → ℝ) (x) : kinetic (fun _ => 1) f x=∑ i,∑ k,DD i k f x^2/2 := by simp [kinetic,DD]
open Filter Topology in
lemma cutoff (up) (ψ : Cf N → ℝ) (d : ContDiff ℝ (⊤:ℕ∞) ψ) (p : Pauli up ψ) {c e b : ℝ} (c0 : 0<c) (n : HI volume (fun x => ψ x^2) c)
    (K : ∀ i k,Integrable fun x => DD i k ψ x^2)
    (E : HI volume (fun x => ∑ i,∑ k,DD i k ψ x^2/2+(molecule N up nuclei).potential x*ψ x^2) (c*e)) (l : e<b) :
    ∃ f,(molecule N up nuclei).IsState f ∧ (molecule N up nuclei).energy f<b := by
  set V := (molecule N up nuclei).potential
  have KI := HI.S fun i => .S fun k => .of ((K i k).div_const 2)
  --> KI : HI volume (fun x => ∑ i, ∑ i_1, DD i i_1 ψ x ^ 2 / 2) (∑ i, ∑ i_1, ∫ (x : Cf N), DD i i_1 ψ x ^ 2 / 2 ∂volume)
  have VI := E.sub KI
  --> VI : HI volume (fun x => ∑ i, ∑ k, DD i k ψ x ^ 2 / 2 + V x * ψ x ^ 2 - ∑ i, ∑ i_1, DD i i_1 ψ x ^ 2 / 2) (c * e - ∑ i, ∑ i_1, ∫ (x : Cf N), DD i i_1 ψ x ^ 2 / 2 ∂volume)
  simp only [add_sub_cancel_left] at VI
  --> VI : HI volume (fun x => V x * ψ x ^ 2) (c * e - ∑ i, ∑ i_1, ∫ (x : Cf N), DD i i_1 ψ x ^ 2 / 2 ∂volume)
  let B : ContDiffBump (0:Space) := ⟨1,2,by norm_num,by norm_num⟩
  let η (x:Cf N) := ∏ i,B (x i)
  have ηd : ContDiff ℝ (⊤:ℕ∞) η := contDiff_prod fun i _ => B.contDiff.comp (by fun_prop)
  have ηc : HasCompactSupport η := HasCompactSupport.intro (isCompact_univ_pi fun _ => B.hasCompactSupport) fun x h => by
    --> x : Cf N;  h : x ∉ Set.univ.pi fun x => tsupport ↑B  ⊢ η x = 0
    simp only [Set.mem_univ_pi,not_forall] at h
    --> h : ∃ x_1, x x_1 ∉ tsupport ↑B
    obtain ⟨i,h⟩ := h
    --> i : Fin N;  h : x i ∉ tsupport ↑B
    exact prod_eq_zero (mem_univ i) (image_eq_zero_of_notMem_tsupport h)
  have η0 : η 0=1 := prod_eq_one fun i _ => B.one_of_mem_closedBall (by simp [B])
  have ηs (t:ℝ) (x:Cf N) (i j) : η (t•(x∘Equiv.swap i j))=η (t•x) := Equiv.prod_comp (Equiv.swap i j) fun i => B (t•x i)
  clear_value η
  have ηC := ηd.continuous
  --> ηC : Continuous η
  have ψC := d.continuous
  --> ψC : Continuous ψ
  obtain ⟨C,hC⟩ := ηc.exists_bound_of_continuous ηC
  --> C : ℝ;  hC : ∀ (x : Cf N), ‖η x‖ ≤ C
  have C2 (x) : η x^2≤C^2 := by rw [← sq_abs]; gcongr; /-> ⊢ |η x| ≤ C -/ exact hC x
  have T {g a} (h : HI volume g a) : (∀ t:ℝ,Integrable fun x:Cf N => η (t•x)^2*g x) ∧ Tendsto (fun t:ℝ => ∫ x,η (t•x)^2*g x) (𝓝 0) (𝓝 a) := by
    have I (t:ℝ) : Integrable fun x:Cf N => η (t•x)^2*g x := h.i.bdd_mul (c:=C^2) (by fun_prop) (.of_forall fun x => by simpa using C2 _)
    have : Continuous fun t:ℝ => ∫ x,η (t•x)^2*g x := continuous_of_dominated (fun t => (I t).1) (fun t => .of_forall fun x => by rw [norm_mul]; exact mul_le_mul_of_nonneg_right (by simpa using C2 _) (norm_nonneg _)) (h.i.norm.const_mul (C^2)) (.of_forall fun x => by fun_prop)
    exact ⟨I,by simpa [η0,h.e] using this.tendsto 0⟩
  let F (i k) (t:ℝ) (x:Cf N) := (η (t•x)*DD i k ψ x+t*DD i k η (t•x)*ψ x)^2/2
  have TK (i k) : (∀ t,t^2<1 → Integrable (F i k t)) ∧ Tendsto (fun t => ∫ x,F i k t x) (𝓝 0) (𝓝 (∫ x,DD i k ψ x^2/2)) := by
    have a : Continuous (DD i k η) := (ηd.continuous_fderiv (by simp)).clm_apply continuous_const
    have b : Continuous (DD i k ψ) := (d.continuous_fderiv (by simp)).clm_apply continuous_const
    obtain ⟨A,hA⟩ := HasCompactSupport.exists_bound_of_continuous (f:=DD i k η) (ηc.fderiv_apply ℝ _) a
    --> A : ℝ;  hA : ∀ (x : Cf N), ‖DD i k η x‖ ≤ A
    have A2 (x) : DD i k η x^2≤A^2 := by rw [← sq_abs]; gcongr; /-> ⊢ |DD i k η x| ≤ A -/ exact hA x
    have bd (t:ℝ) (h:t^2<1) (x) : ‖F i k t x‖≤C^2*DD i k ψ x^2+1*A^2*ψ x^2 := by
      trans η (t•x)^2*DD i k ψ x^2+t^2*DD i k η (t•x)^2*ψ x^2
      --> ⊢ ‖F i k t x‖ ≤ η (t • x) ^ 2 * DD i k ψ x ^ 2 + t ^ 2 * DD i k η (t • x) ^ 2 * ψ x ^ 2
      · simp only [F]; rw [Real.norm_of_nonneg (by positivity)]; /-> ⊢ (η (t • x) * DD i k ψ x + t * DD i k η (t • x) * ψ x) ^ 2 / 2 ≤ … -/ nlinarith only [sq_nonneg (η (t•x)*DD i k ψ x-t*DD i k η (t•x)*ψ x)]
      --> ⊢ η (t • x) ^ 2 * DD i k ψ x ^ 2 + t ^ 2 * DD i k η (t • x) ^ 2 * ψ x ^ 2 ≤ …
      · gcongr ?_*_+?_*?_*_; exact C2 _; /-> ⊢ DD i k η (t • x) ^ 2 ≤ A ^ 2 -/ exact A2 _
    have I := ((K i k).const_mul (C^2)).add (n.i.const_mul (1*A^2))
    --> I : Integrable ((fun x => C ^ 2 * DD i k ψ x ^ 2) + fun x => 1 * A ^ 2 * ψ x ^ 2) volume
    have m (t) : AEStronglyMeasurable (F i k t) volume := by apply Continuous.aestronglyMeasurable; /-> ⊢ Continuous (F i k t) -/ fun_prop
    have : ContinuousAt (fun t => ∫ x,F i k t x) 0 := continuousAt_of_dominated (.of_forall m) ((((continuous_pow 2).tendsto (0:ℝ)).eventually_lt_const (by norm_num)).mono fun t h => .of_forall (bd t h)) I (.of_forall fun x => by fun_prop)
    exact ⟨fun t h => I.mono' (m t) (.of_forall (bd t h)),by simpa [F,η0] using this.tendsto⟩
  have L := ((tendsto_finset_sum univ fun i _ => tendsto_finset_sum univ fun k _ => (TK i k).2).add (T VI).2).div (T n).2 c0.ne'
  --> L : Tendsto ((fun x => (∑ c, ∑ c_1, ∫ (x_1 : Cf N), F c c_1 x x_1) + ∫ (x_1 : Cf N), η (x • x_1) ^ 2 * (V x_1 * ψ x_1 ^ 2)) / fun t => ∫ (x : Cf N), η (t • x) ^ 2 * ψ x ^ 2) (𝓝 0) (𝓝 (((∑ c, ∑ c_1, ∫ (x : Cf N), DD c c_1 ψ x ^ 2 / 2) + (c * e - ∑ i, ∑ i_1, ∫ (x : Cf N), DD i i_1 ψ x ^ 2 / 2 ∂volume)) / c))
  rw [add_sub_cancel,mul_div_cancel_left₀ _ c0.ne'] at L
  --> L : Tendsto … (𝓝 0) (𝓝 e)
  obtain ⟨t,t0,h1,h2,h3⟩ := ((L.eventually_lt_const l).and (((T n).2.eventually_const_lt c0).and (((continuous_pow 2).tendsto (0:ℝ)).eventually_lt_const (u:=1) (by norm_num)))).exists_gt
  --> t : ℝ;  t0 : 0 < t
  --> h1 : ((fun x => (∑ c, ∑ c_1, ∫ (x_1 : Cf N), F c c_1 x x_1) + ∫ (x_1 : Cf N), η (x • x_1) ^ 2 * (V x_1 * ψ x_1 ^ 2)) / fun t => ∫ (x : Cf N), η (t • x) ^ 2 * ψ x ^ 2) t < b
  --> h2 : 0 < ∫ (x : Cf N), η (t • x) ^ 2 * ψ x ^ 2;  h3 : t ^ 2 < 1
  simp only [Pi.div_apply] at h1
  --> h1 : ((∑ c, ∑ c_1, ∫ (x : Cf N), F c c_1 t x) + ∫ (x : Cf N), η (t • x) ^ 2 * (V x * ψ x ^ 2)) / … < b
  set m := ∫ x,η (t•x)^2*ψ x^2
  obtain ⟨a,ha⟩ : ∃ a:ℝ,a^2=m⁻¹ := ⟨_,sq_sqrt (inv_pos.2 h2).le⟩
  refine ⟨fun x => a*(η (t•x)*ψ x),⟨by fun_prop,(ηc.comp_smul t0.ne').mul_right.mul_left,fun i j u v x => ?_,?_⟩,lt_of_eq_of_lt ?_ h1⟩
  --> i j : Fin N;  u : i ≠ j;  v : ↑i < up ↔ ↑j < up;  x : Fin N → Space
  --> ⊢ (fun x => a * (η (t • x) * ψ x)) (x ∘ ⇑(Equiv.swap i j)) = -(fun x => a * (η (t • x) * ψ x)) x
  · simp only [ηs,p i j u v]; /-> ⊢ a * (η (t • x) * -ψ x) = -(a * (η (t • x) * ψ x)) -/ ring
  --> ⊢ ∫ (x : Fin N → Space), (fun x => a * (η (t • x) * ψ x)) x ^ 2 = 1
  · simp only [mul_pow,integral_const_mul,ha]; /-> ⊢ m⁻¹ * ∫ (a : Fin N → Space), η (t • a) ^ 2 * ψ a ^ 2 = 1 -/ exact inv_mul_cancel₀ h2.ne'
  --> ⊢ ((molecule N up nuclei).energy fun x => a * (η (t • x) * ψ x)) = ((∑ c, ∑ c_1, ∫ (x : Cf N), F c c_1 t x) + ∫ (x : Cf N), η (t • x) ^ 2 * (V x * ψ x ^ 2)) / m
  refine ((((HI.S fun i => .S fun k => .of ((TK i k).1 t h3)).add (.of ((T VI).1 t))).mul (a^2)).c (fun x => ?_) (by rw [ha]; ring)).e
  --> x : Cf N
  --> ⊢ a ^ 2 * (∑ i, ∑ i_1, F i i_1 t x + η (t • x) ^ 2 * (V x * ψ x ^ 2)) = kinetic (molecule N up nuclei).mass (fun x => a * (η (t • x) * ψ x)) x + (molecule N up nuclei).potential x * (fun x => a * (η (t • x) * ψ x)) x ^ 2
  change _=kinetic (fun _ => 1) _ _+V x*_
  --> ⊢ … = kinetic (fun x => 1) (fun x => a * (η (t • x) * ψ x)) x + V x * …
  rw [kin,mul_add]; congr 1; swap; /-> ⊢ a ^ 2 * (η (t • x) ^ 2 * (V x * ψ x ^ 2)) = V x * (fun x => a * (η (t • x) * ψ x)) x ^ 2 -/ ring
  --> ⊢ a ^ 2 * ∑ i, ∑ i_1, F i i_1 t x = ∑ i, ∑ k, DD i k (fun x => a * (η (t • x) * ψ x)) x ^ 2 / 2
  simp only [mul_sum]; sc
  --> x✝³ : Fin N;  x✝² : x✝³ ∈ univ;  x✝¹ : Fin 3;  x✝ : x✝¹ ∈ univ
  --> ⊢ a ^ 2 * F x✝³ x✝¹ t x = DD x✝³ x✝¹ (fun x => a * (η (t • x) * ψ x)) x ^ 2 / 2
  have := ((((ηd.differentiable (by simp) _).hasFDerivAt.comp x ((hasFDerivAt_id (𝕜:=ℝ) x).const_smul t)).mul (d.differentiable (by simp) x).hasFDerivAt).const_mul a).fderiv
  --> this : fderiv ℝ (fun y => a * (η ∘ (t • id) * ψ) y) x = a • ((η ∘ (t • id)) x • fderiv ℝ ψ x + ψ x • fderiv ℝ η ((t • id) x) ∘SL (t • ContinuousLinearMap.id ℝ (Cf N)))
  simp only [F,DD]; erw [this]; simp; /-> ⊢ a ^ 2 * ((η (t • x) * (fderiv ℝ ψ x) (Pi.single x✝³ (EuclideanSpace.single x✝¹ 1)) + t * (fderiv ℝ η (t • x)) (Pi.single x✝³ (EuclideanSpace.single x✝¹ 1)) * ψ x) ^ 2 / 2) = (a * (η (t • x) * (fderiv ℝ ψ x) (Pi.single x✝³ (EuclideanSpace.single x✝¹ 1))) + a * (ψ x * (t * (fderiv ℝ η (t • x)) (Pi.single x✝³ (EuclideanSpace.single x✝¹ 1))))) ^ 2 / 2 -/ ring
end Ar
end
end
section
open MeasureTheory Real Numerics
set_option maxHeartbeats 600000
set_option maxRecDepth 10000
noncomputable section
namespace Ar
open Finset
abbrev Sp := Metric.sphere (0:Space) 1
abbrev sp : Measure Sp := volume.toSphere
lemma Si {f : Sp → ℝ} (h : Continuous f) : HI sp f (∫ x,f x ∂sp) := .of (h.integrable_of_hasCompactSupport (.of_compactSpace _))
lemma polar0 (f : Space → ℝ) : ∫ x,f x=∫ p:Sp×Set.Ioi (0:ℝ),f (p.2.1•p.1.1) ∂sp.prod (.volumeIoiPow 2) := by
  have := (volume:Measure Space).measurePreserving_homeomorphUnitSphereProd.integral_comp (Homeomorph.measurableEmbedding _) (fun p => f ((homeomorphUnitSphereProd Space).symm p))
  simp only [Homeomorph.symm_apply_apply] at this
  rw [integral_subtype_comap (measurableSet_singleton _).compl f,restrict_compl_singleton] at this
  simpa using this
lemma polar {f : Space → ℝ} (h : Integrable f) : ∫ x,f x=∫ r in Set.Ioi (0:ℝ),∫ w,r^2*f (r•w.1) ∂sp := …  -- left out, as it's proved elsewhere
lemma rotinv (R : Space ≃ₗᵢ[ℝ] Space) (f : Space → ℝ) : ∫ w,f (R w) ∂sp=∫ w,f w ∂sp := …  -- left out, as it's proved elsewhere
@[fun_prop] lemma Sc {f : ℝ → Sp → ℝ} (h : Continuous f.uncurry) : Continuous fun t => ∫ w,f t w ∂sp := by
  simpa using continuous_parametric_integral_of_continuous (μ:=sp) h isCompact_univ
lemma Sd {f g : ℝ → Sp → ℝ} (d : ∀ t w,HasDerivAt (f · w) (g t w) t) (h : ∀ t,Continuous (f t)) (k : Continuous fun p:ℝ×Sp => g p.1 p.2) (t) : HasDerivAt (fun t => ∫ w,f t w ∂sp) (∫ w,g t w ∂sp) t := …  -- left out, as it's proved elsewhere
def J (k : Fin 3) (x : Space) : Space := x (k+1)•EuclideanSpace.single (k+2) 1-x (k+2)•EuclideanSpace.single (k+1) 1
def L (k) (f : Space → ℝ) (x) := fderiv ℝ f x (J k x)
lemma Lc {f} (h : ContDiff ℝ 1 f) (k) : Continuous (L k f) := (h.continuous_fderiv one_ne_zero).clm_apply (by unfold J; fun_prop)
lemma L0 {f} (h : ContDiff ℝ 1 f) (k) : ∫ w,L k f w ∂sp=0 := by
  let R (t:ℝ) (x) := x+sin t•J k x+(1-cos t)•J k (J k x)
  have e (t) : ∫ w,f (R t w) ∂sp=∫ w,f w ∂sp := by
    refine rotinv (LinearIsometry.toLinearIsometryEquiv ⟨⟨⟨R t,fun x y => ?_⟩,fun c x => ?_⟩,fun x => ?_⟩ rfl) f
    --> x y : Space  ⊢ R t (x + y) = R t x + R t y
    · ext i; simp only [R,J,PiLp.add_apply,PiLp.sub_apply,PiLp.smul_apply,smul_eq_mul]; /-> i : Fin 3  ⊢ (long) -/ ring
    --> c : ℝ;  x : Space
    --> ⊢ { toFun := R t, map_add' := ⋯ }.toFun (c • x) = (RingHom.id ℝ) c • { toFun := R t, map_add' := ⋯ }.toFun x
    · ext i; simp only [R,J,PiLp.add_apply,PiLp.sub_apply,PiLp.smul_apply,smul_eq_mul,RingHom.id_apply]; ring
    --> x : Space  ⊢ ‖{ toFun := R t, map_add' := ⋯, map_smul' := ⋯ } x‖ = ‖x‖
    · change ‖R t x‖=_
      --> ⊢ ‖R t x‖ = ‖x‖
      rw [← sq_eq_sq₀ (norm_nonneg _) (norm_nonneg _),nsq,nsq]
      --> ⊢ ∑ k, (R t x).ofLp k ^ 2 = ∑ k, x.ofLp k ^ 2
      have := sin_sq_add_cos_sq t
      --> this : sin t ^ 2 + cos t ^ 2 = 1
      fin_cases k <;> simp [R,J,Fin.sum_univ_three] <;> grind
  have c := h.continuous
  --> c : Continuous f
  have c' := h.continuous_fderiv one_ne_zero
  --> c' : Continuous (fderiv ℝ f)
  have d := Sd (f:=fun t w => f (R t w)) (g:=fun t w => fderiv ℝ f (R t w) (cos t•J k w+(- -sin t)•J k (J k w))) (fun t w => (h.differentiable one_ne_zero _).hasFDerivAt.comp_hasDerivAt t ((((hasDerivAt_sin t).smul_const _).const_add _).add (((hasDerivAt_cos t).const_sub 1).smul_const _))) (by intro t; unfold R J; fun_prop) (by unfold R J; fun_prop) 0
  --> d : HasDerivAt (fun t => ∫ (w : ↑Sp), f (R t ↑w) ∂sp) (∫ (w : ↑Sp), (fderiv ℝ f (R 0 ↑w)) (cos 0 • J k ↑w + - -sin 0 • J k (J k ↑w)) ∂sp) 0
  simp only [e] at d
  --> d : HasDerivAt (fun t => ∫ (w : ↑Sp), f ↑w ∂sp) … 0
  simpa [R,L] using d.unique (hasDerivAt_const _ _)
lemma Lby {f g : Space → ℝ} (h : ContDiff ℝ 1 f) (l : ContDiff ℝ 1 g) (k) : ∫ w,L k f w*g w ∂sp= -∫ w,f w*L k g w ∂sp := by
  have := Lc h k; have := Lc l k; have := h.continuous; have := l.continuous
  --> this✝² : Continuous (L k f);  this✝¹ : Continuous (L k g);  this✝ : Continuous f;  this : Continuous g
  rw [eq_neg_iff_add_eq_zero,← integral_add (Si (by fun_prop)).i (Si (by fun_prop)).i,← L0 (h.mul l) k]
  --> ⊢ ∫ (a : ↑Sp), L k f ↑a * g ↑a + f ↑a * L k g ↑a ∂sp = ∫ (w : ↑Sp), L k (fun x => f x * g x) ↑w ∂sp
  congr 1; funext w; unfold L; rw [fderiv_fun_mul (h.differentiable one_ne_zero _) (l.differentiable one_ne_zero _)]; simp; /-> w : ↑Sp  ⊢ (fderiv ℝ f ↑w) (J k ↑w) * g ↑w + f ↑w * (fderiv ℝ g ↑w) (J k ↑w) = f ↑w * (fderiv ℝ g ↑w) (J k ↑w) + g ↑w * (fderiv ℝ f ↑w) (J k ↑w) -/ ring
lemma w1 (w : Sp) : w.1 0^2+w.1 1^2+w.1 2^2=1 := by simpa [Fin.sum_univ_three] using (nsq w).symm
lemma grad (f) (x : Space) : ‖x‖^2*∑ k,D k f x^2=(fderiv ℝ f x x)^2+∑ k,L k f x^2 := by
  have e (l : Space →L[ℝ] ℝ) : l x=l (∑ k,x k•EuclideanSpace.single k 1) := by congr 1; ext i; /-> i : Fin 3  ⊢ x.ofLp i = (∑ k, x.ofLp k • EuclideanSpace.single k 1).ofLp i -/ fin_cases i <;> simp [Fin.sum_univ_three]
  rw [e]; simp [nsq,Fin.sum_univ_three,D,L,J]; ring
abbrev Po := MvPolynomial (Fin 3) ℝ
open MvPolynomial (pderiv)
local notation "Z" => MvPolynomial.X
def ev (p : Po) (x : Space) := MvPolynomial.eval (fun i => x i) p
lemma evd (p) : ContDiff ℝ 1 (ev p) := by
  unfold ev; induction p using MvPolynomial.induction_on <;> simp <;> fun_prop
@[fun_prop] lemma evc (p) : Continuous (ev p) := (evd p).continuous
lemma evD (p k x) : D k (ev p) x=ev (pderiv k p) x := …  -- left out, as it's proved elsewhere
def Lp (k : Fin 3) (p : Po) : Po := Z (k+1)*pderiv (k+2) p-Z (k+2)*pderiv (k+1) p
lemma evL (p k x) : L k (ev p) x=ev (Lp k p) x := by
  have := evD p; unfold D at this; /-> this : ∀ (k : Fin 3) (x : Space), (fderiv ℝ (ev p) x) (EuclideanSpace.single k 1) = ev ((pderiv k) p) x -/ simp [L,J,this,Lp,ev]
def Ap (p : Po) := -∑ k,Lp k (Lp k p)
lemma pcomm (p : Po) (i j) : pderiv i (pderiv j p)=pderiv j (pderiv i p) := …  -- left out, as it's much like another proof
lemma Ah {p : Po} {d : ℕ} (h : p.IsHomogeneous d) (w : Sp) : ev (Ap p) w=d*(d+1)*ev p w-ev (∑ i,pderiv i (pderiv i p)) w := by
  have a := h.sum_X_mul_pderiv
  have b := congrArg (fun p => ev (∑ i,Z i*pderiv i p) w) a
  have c := congrArg (ev · w) a
  have e := congrArg (·*ev (∑ i,pderiv i (pderiv i p)) w) (w1 w)
  simp [Ap,Lp,ev,Fin.sum_univ_three,pcomm p 1 0,pcomm p 2 0,pcomm p 2 1] at b c e ⊢
  linear_combination b+(d+1)*c-e
def Eg (d : ℕ) (p : Po) := (∀ w:Sp,ev (Ap p) w=d*(d+1)*ev p w) ∧ (d<2 → p.IsHomogeneous d)
lemma Eg0 (d) : Eg d 0 := ⟨by simp [ev,Ap,Lp],fun _ => MvPolynomial.isHomogeneous_zero _ _ _⟩
def AL : Po →ₗ[ℝ] Po where
  toFun := Ap
  map_add' p q := by simp only [Ap,Lp,Fin.sum_univ_three,map_add,mul_add,map_sub]; ring
  map_smul' c p := by simp only [Ap,Lp,Derivation.map_smul,mul_smul_comm,← smul_sub,← smul_sum,smul_neg,RingHom.id_apply]
lemma ApL (p) : Ap p=AL p := rfl
lemma dech (d : ℕ) : ∀ p:Po,p.IsHomogeneous d → ∃ q:ℕ → Po,(∀ e,Eg e (q e)) ∧ ∀ n>d,∀ w:Sp,ev p w=∑ e∈range n,ev (q e) w := by
  induction d using Nat.strong_induction_on with | _ d ih => ?_
  --> ih : ∀ m < d, ∀ (p : Po), MvPolynomial.IsHomogeneous p m → ∃ q, (∀ (e : ℕ), Eg e (q e)) ∧ ∀ n > m, ∀ (w : ↑Sp), ev p ↑w = ∑ e ∈ range n, ev (q e) ↑w
  intro p h
  --> p : Po;  h : MvPolynomial.IsHomogeneous p d
  by_cases l : d<2
  --> l : d < 2
  · have z (i) : pderiv i (pderiv i p)=0 := by
      have := h.pderiv (i:=i)
      --> this : ((pderiv i) p).IsHomogeneous (d - 1)
      rw [show d-1=0 by omega,← MvPolynomial.totalDegree_zero_iff_isHomogeneous,MvPolynomial.totalDegree_eq_zero_iff_eq_C] at this
      --> this : (pderiv i) p = MvPolynomial.C (MvPolynomial.coeff 0 ((pderiv i) p))
      rw [this]; /-> ⊢ (pderiv i) (MvPolynomial.C (MvPolynomial.coeff 0 ((pderiv i) p))) = 0 -/ simp
    refine ⟨fun e => if e=d then p else 0,fun e => ?_,fun n a w => by simp [ev,apply_ite,a]⟩
    --> e : ℕ  ⊢ Eg e ((fun e => if e = d then p else 0) e)
    dsimp only; split_ifs with a
    --> a : e = d  ⊢ Eg e p
    · subst a; /-> ih : ∀ m < e, ∀ (p : Po), MvPolynomial.IsHomogeneous p m → ∃ q, (∀ (e : ℕ), Eg e (q e)) ∧ ∀ n > m, ∀ (w : ↑Sp), ev p ↑w = ∑ e ∈ range n, ev (q e) ↑w;  h : MvPolynomial.IsHomogeneous p e;  l : e < 2 -/ exact ⟨fun w => by rw [Ah h]; simp [z,ev],fun _ => h⟩
    --> a : ¬e = d  ⊢ Eg e 0
    · exact Eg0 _
  --> l : ¬d < 2
  obtain ⟨q,a,b⟩ := ih (d-1-1) (by omega) (∑ i,pderiv i (pderiv i p)) (.sum _ _ _ fun i _ => h.pderiv.pderiv)
  --> q : ℕ → Po;  a : ∀ (e : ℕ), Eg e (q e)
  --> b : ∀ n > d - 1 - 1, ∀ (w : ↑Sp), ev (∑ i, (pderiv i) ((pderiv i) p)) ↑w = ∑ e ∈ range n, ev (q e) ↑w
  let r (e:ℕ) := ((d:ℝ)*(d+1)-e*(e+1))⁻¹•q e
  have R (e) : Eg e (r e) := ⟨fun w => by have := (a e).1 w; simp only [ApL,r,map_smul,ev,MvPolynomial.smul_eval] at this ⊢; rw [this]; ring,fun l => (MvPolynomial.homogeneousSubmodule _ ℝ e).smul_mem _ ((a e).2 l)⟩
  refine ⟨fun e => (if e=d then p-∑ e∈range d,r e else 0)+if e∈range d then r e else 0,fun e => ?_,fun n a w => ?_⟩
  --> e : ℕ
  --> ⊢ Eg e ((fun e => (if e = d then p - ∑ e ∈ range d, r e else 0) + if e ∈ range d then r e else 0) e)
  · by_cases c : e=d
    --> c : e = d
    · simp [c]; refine ⟨fun w => ?_,fun k => (l k).elim⟩
      --> w : ↑Sp  ⊢ ev (Ap (p - ∑ e ∈ range d, r e)) ↑w = ↑d * (↑d + 1) * ev (p - ∑ e ∈ range d, r e) ↑w
      have A := Ah h w
      --> A : ev (Ap p) ↑w = ↑d * (↑d + 1) * ev p ↑w - ev (∑ i, (pderiv i) ((pderiv i) p)) ↑w
      rw [b d (by omega)] at A
      --> A : ev (Ap p) ↑w = ↑d * (↑d + 1) * ev p ↑w - ∑ e ∈ range d, ev (q e) ↑w
      have B : ∑ e∈range d,ev (Ap (r e)) w=∑ e∈range d,(d*(d+1)*ev (r e) w-ev (q e) w) := sum_congr rfl fun e m => by
        --> c : e✝ = d;  m : e ∈ range d  ⊢ ev (Ap (r e)) ↑w = ↑d * (↑d + 1) * ev (r e) ↑w - ev (q e) ↑w
        have : (e:ℝ)<d := by simpa using m
        have : (d:ℝ)*(d+1)-e*(e+1)≠0 := by nlinarith [e.cast_nonneg (α:=ℝ)]
        rw [(R e).1]; simp only [r,ev,MvPolynomial.smul_eval]; field_simp; /-> ⊢ ↑e * (↑e + 1) * (MvPolynomial.eval fun i => (↑w).ofLp i) (q e) = (MvPolynomial.eval fun i => (↑w).ofLp i) (q e) * (↑d * (↑d + 1) - (↑d * (↑d + 1) - ↑e * (↑e + 1))) -/ ring
      simp only [ApL,ev,map_sub,map_sum,sum_sub_distrib,← mul_sum] at A B ⊢; linarith
    --> c : ¬e = d
    · simp [c]; split_ifs; exact R e; /-> h✝ : ¬e < d  ⊢ Eg e 0 -/ exact Eg0 e
  --> n : ℕ;  a : n > d;  w : ↑Sp
  --> ⊢ ev p ↑w = ∑ e ∈ range n, ev ((fun e => (if e = d then p - ∑ e ∈ range d, r e else 0) + if e ∈ range d then r e else 0) e) ↑w
  · unfold ev; rw [← map_sum,sum_add_distrib,sum_ite_mem,inter_eq_right.2 (range_mono a.le)]; /-> ⊢ (MvPolynomial.eval fun i => (↑w).ofLp i) p = (MvPolynomial.eval fun i => (↑w).ofLp i) ((∑ x ∈ range n, if x = d then p - ∑ e ∈ range d, r e else 0) + ∑ i ∈ range d, r i) -/ simp [a]
lemma dec (p : Po) : ∃ q:ℕ → Po,(∀ e,Eg e (q e)) ∧ ∀ w:Sp,ev p w=∑ e∈range (p.totalDegree+2),ev (q e) w := by
  choose q a b using fun d => dech d _ (MvPolynomial.homogeneousComponent_isHomogeneous d p)
  --> q : ℕ → ℕ → Po;  a : ∀ (d e : ℕ), Eg e (q d e)
  --> b : ∀ (d n : ℕ), n > d → ∀ (w : ↑Sp), ev ((MvPolynomial.homogeneousComponent d) p) ↑w = ∑ e ∈ range n, ev (q d e) ↑w
  refine ⟨fun e => ∑ d∈range (p.totalDegree+1),q d e,fun e => ⟨fun w => ?_,fun l => .sum _ _ _ fun d _ => (a d e).2 l⟩,fun w => ?_⟩
  --> e : ℕ;  w : ↑Sp
  --> ⊢ ev (Ap ((fun e => ∑ d ∈ range (MvPolynomial.totalDegree p + 1), q d e) e)) ↑w = ↑e * (↑e + 1) * ev ((fun e => ∑ d ∈ range (MvPolynomial.totalDegree p + 1), q d e) e) ↑w
  · simp only [ApL,ev,map_sum,mul_sum]; sc; /-> x✝ : x✝¹ ∈ range (MvPolynomial.totalDegree p + 1)  ⊢ (MvPolynomial.eval fun i => (↑w).ofLp i) (AL (q x✝¹ e)) = ↑e * (↑e + 1) * (MvPolynomial.eval fun i => (↑w).ofLp i) (q x✝¹ e) -/ exact (a _ e).1 w
  --> w : ↑Sp
  --> ⊢ ev p ↑w = ∑ e ∈ …, ev ((fun e => ∑ d ∈ range (MvPolynomial.totalDegree p + 1), q d e) e) ↑w
  · conv_lhs => rw [← p.sum_homogeneousComponent]
    --> ⊢ ev (∑ i ∈ …, (MvPolynomial.homogeneousComponent i) p) ↑w = ∑ e ∈ range (MvPolynomial.totalDegree p + 2), ev ((fun e => ∑ d ∈ range (MvPolynomial.totalDegree p + 1), q d e) e) ↑w
    simp only [ev,map_sum]; rw [sum_comm]; /-> ⊢ ∑ x ∈ …, (MvPolynomial.eval fun i => (↑w).ofLp i) ((MvPolynomial.homogeneousComponent x) p) = ∑ y ∈ …, ∑ x ∈ range (MvPolynomial.totalDegree p + 2), (MvPolynomial.eval fun i => (↑w).ofLp i) (q y x) -/ exact sum_congr rfl fun d m => b d _ (by grind) w
lemma green {f d p} (h : ContDiff ℝ 1 f) (e : Eg d p) : HI sp (fun w => ∑ k,L k f w*L k (ev p) w) (d*(d+1)*∫ w,f w*ev p w ∂sp) := by
  have := Lc h; have := h.continuous
  --> this✝ : ∀ (k : Fin 3), Continuous (L k f);  this : Continuous f
  simp only [evL]
  --> ⊢ HI sp (fun w => ∑ x, L x f ↑w * ev (Lp x p) ↑w) (↑d * (↑d + 1) * ∫ (w : ↑Sp), f ↑w * ev p ↑w ∂sp)
  refine (HI.S fun k => Si (f:=fun w => L k f w*ev (Lp k p) w) (by fun_prop)).c (fun _ => rfl) ?_
  --> ⊢ ∑ i, ∫ (x : ↑Sp), L i f ↑x * ev (Lp i p) ↑x ∂sp = ↑d * (↑d + 1) * ∫ (w : ↑Sp), f ↑w * ev p ↑w ∂sp
  simp only [Lby h (evd _),evL,← integral_neg]
  --> ⊢ ∑ x, ∫ (a : ↑Sp), -(f ↑a * ev (Lp x (Lp x p)) ↑a) ∂sp = ↑d * (↑d + 1) * ∫ (w : ↑Sp), f ↑w * ev p ↑w ∂sp
  rw [← integral_finset_sum _ fun k _ => (Si (by fun_prop)).i,← integral_const_mul]
  --> ⊢ ∫ (a : ↑Sp), ∑ i, -(f ↑a * ev (Lp i (Lp i p)) ↑a) ∂sp = ∫ (a : ↑Sp), ↑d * (↑d + 1) * (f ↑a * ev p ↑a) ∂sp
  congr 1; funext w; have := e.1 w
  --> w : ↑Sp;  this : ev (Ap p) ↑w = ↑d * (↑d + 1) * ev p ↑w
  --> ⊢ ∑ i, -(f ↑w * ev (Lp i (Lp i p)) ↑w) = ↑d * (↑d + 1) * (f ↑w * ev p ↑w)
  simp only [ev,Ap,map_neg,map_add,Fin.sum_univ_three] at this ⊢; linear_combination f w*this
def Y0 : Fin 4 → Po := ![1,Z 0,Z 1,Z 2]
def ar := sp.real Set.univ
lemma ar0 : 0<ar := by
  have : NeZero sp := ⟨Measure.toSphere_ne_zero _⟩
  exact measureReal_univ_pos
def yn (m : Fin 4) := if m=0 then ar else ar/3
lemma yn0 (m) : 0<yn m := by have := ar0; unfold yn; /-> this : 0 < ar  ⊢ 0 < if m = 0 then ar else ar / 3 -/ split_ifs <;> positivity
lemma YY0 (m n) : ∫ w,ev (Y0 m) w*ev (Y0 n) w ∂sp=if m=n then yn m else 0 := by
  have a (k) := L0 (evd (Z (k+2))) k
  --> a : ∀ (k : Fin 3), ∫ (w : ↑Sp), L k (ev (Z (k + 2))) ↑w ∂sp = 0
  have b (k i) := Lby (evd (Z (k+2))) (evd (Z i)) k
  --> b : ∀ (k i : Fin 3), ∫ (w : ↑Sp), L k (ev (Z (k + 2))) ↑w * ev (Z i) ↑w ∂sp = -∫ (w : ↑Sp), ev (Z (k + 2)) ↑w * L k (ev (Z i)) ↑w ∂sp
  have c := (HI.S fun k:Fin 3 => Si (f:=fun w => w.1 k*w.1 k) (by fun_prop)).e
  --> c : ∫ (x : ↑Sp), ∑ i, (↑x).ofLp i * (↑x).ofLp i ∂sp = ∑ i, ∫ (x : ↑Sp), (↑x).ofLp i * (↑x).ofLp i ∂sp
  simp only [evL] at a b
  --> a : ∀ (k : Fin 3), ∫ (w : ↑Sp), ev (Lp k (Z (k + 2))) ↑w ∂sp = 0
  --> b : ∀ (k i : Fin 3), ∫ (w : ↑Sp), ev (Lp k (Z (k + 2))) ↑w * ev (Z i) ↑w ∂sp = -∫ (w : ↑Sp), ev (Z (k + 2)) ↑w * ev (Lp k (Z i)) ↑w ∂sp
  have a0 := a 0; have a1 := a 1; have a2 := a 2
  --> a0 : ∫ (w : ↑Sp), ev (Lp 0 (Z (0 + 2))) ↑w ∂sp = 0
  --> a1 : ∫ (w : ↑Sp), ev (Lp 1 (Z (1 + 2))) ↑w ∂sp = 0
  --> a2 : ∫ (w : ↑Sp), ev (Lp 2 (Z (2 + 2))) ↑w ∂sp = 0
  have b0 := b 0 2; have b1 := b 1 0; have b2 := b 2 1; have b3 := b 0 1; have b4 := b 1 2
  --> b0 : ∫ (w : ↑Sp), ev (Lp 0 (Z (0 + 2))) ↑w * ev (Z 2) ↑w ∂sp = -∫ (w : ↑Sp), ev (Z (0 + 2)) ↑w * ev (Lp 0 (Z 2)) ↑w ∂sp
  --> b1 : ∫ (w : ↑Sp), ev (Lp 1 (Z (1 + 2))) ↑w * ev (Z 0) ↑w ∂sp = -∫ (w : ↑Sp), ev (Z (1 + 2)) ↑w * ev (Lp 1 (Z 0)) ↑w ∂sp
  --> b2 : ∫ (w : ↑Sp), ev (Lp 2 (Z (2 + 2))) ↑w * ev (Z 1) ↑w ∂sp = -∫ (w : ↑Sp), ev (Z (2 + 2)) ↑w * ev (Lp 2 (Z 1)) ↑w ∂sp
  --> b3 : ∫ (w : ↑Sp), ev (Lp 0 (Z (0 + 2))) ↑w * ev (Z 1) ↑w ∂sp = -∫ (w : ↑Sp), ev (Z (0 + 2)) ↑w * ev (Lp 0 (Z 1)) ↑w ∂sp
  --> b4 : ∫ (w : ↑Sp), ev (Lp 1 (Z (1 + 2))) ↑w * ev (Z 2) ↑w ∂sp = -∫ (w : ↑Sp), ev (Z (1 + 2)) ↑w * ev (Lp 1 (Z 2)) ↑w ∂sp
  clear a b
  simp [ev,Lp,integral_neg,Fin.sum_univ_three,← sq,w1,mul_comm,-Measure.toSphere_real_apply_univ] at *
  --> c : sp.real Set.univ = ∫ (x : ↑Sp), (↑x).ofLp 0 ^ 2 ∂sp + ∫ (x : ↑Sp), (↑x).ofLp 1 ^ 2 ∂sp + ∫ (x : ↑Sp), (↑x).ofLp 2 ^ 2 ∂sp
  --> a0 : ∫ (w : ↑Sp), (↑w).ofLp 1 ∂sp = 0;  a1 : ∫ (w : ↑Sp), (↑w).ofLp 2 ∂sp = 0
  --> a2 : ∫ (w : ↑Sp), (↑w).ofLp 0 ∂sp = 0
  --> b0 : ∫ (w : ↑Sp), (↑w).ofLp 1 * (↑w).ofLp 2 ∂sp = -∫ (w : ↑Sp), (↑w).ofLp 1 * (↑w).ofLp 2 ∂sp
  --> b1 : ∫ (w : ↑Sp), (↑w).ofLp 0 * (↑w).ofLp 2 ∂sp = -∫ (w : ↑Sp), (↑w).ofLp 0 * (↑w).ofLp 2 ∂sp
  --> b2 : ∫ (w : ↑Sp), (↑w).ofLp 0 * (↑w).ofLp 1 ∂sp = -∫ (w : ↑Sp), (↑w).ofLp 0 * (↑w).ofLp 1 ∂sp
  --> b3 : ∫ (w : ↑Sp), (↑w).ofLp 1 ^ 2 ∂sp = ∫ (a : ↑Sp), (↑a).ofLp 2 ^ 2 ∂sp
  --> b4 : ∫ (w : ↑Sp), (↑w).ofLp 2 ^ 2 ∂sp = ∫ (a : ↑Sp), (↑a).ofLp 0 ^ 2 ∂sp
  --> ⊢ ∫ (w : ↑Sp), (MvPolynomial.eval fun i => (↑w).ofLp i) (Y0 m) * (MvPolynomial.eval fun i => (↑w).ofLp i) (Y0 n) ∂sp = if m = n then yn m else 0
  fin_cases m <;> fin_cases n <;> simp [Y0,yn,ar,← sq,mul_comm,-Measure.toSphere_real_apply_univ] <;> linarith
def Y (m) (x : Space) := ev (Y0 m) x/√(yn m)
@[fun_prop] lemma Yc (m) : Continuous (Y m) := by unfold Y; /-> ⊢ Continuous fun x => ev (Y0 m) x / √(yn m) -/ fun_prop
lemma YY (m n) : HI sp (fun w => Y m w*Y n w) (if m=n then 1 else 0) := by
  refine ⟨(Si (by fun_prop)).i,?_⟩
  --> ⊢ ∫ (x : ↑Sp), Y m ↑x * Y n ↑x ∂sp = if m = n then 1 else 0
  simp only [Y,div_mul_div_comm,integral_div,YY0]
  --> ⊢ (if m = n then yn m else 0) / (√(yn m) * √(yn n)) = if m = n then 1 else 0
  split_ifs with h <;> simp [h,(yn0 n).le,(yn0 n).ne']
lemma bess {f : Sp → ℝ} (h : Continuous f) (c : Fin 4 → ℝ) : HI sp (fun w => (f w-∑ m,c m*Y m w)^2) (∫ w,f w^2 ∂sp-2*∑ m,c m*∫ w,f w*Y m w ∂sp+∑ m,c m^2) := by
  refine (((Si (f:=fun w => f w^2) (by fun_prop)).sub ((HI.S fun m => (Si (f:=fun w => f w*Y m w) (by fun_prop)).mul (c m)).mul 2)).add (.S fun m => .S fun n => (YY m n).mul (c m*c n))).c (fun w => ?_) (by simp [sq])
  --> w : ↑Sp
  --> ⊢ f w ^ 2 - 2 * ∑ i, c i * (f w * Y i ↑w) + ∑ i, ∑ i_1, c i * c i_1 * (Y i ↑w * Y i_1 ↑w) = (f w - ∑ m, c m * Y m ↑w) ^ 2
  simp only [Fin.sum_univ_four]; ring
def el (m : Fin 4) : ℕ := if m=0 then 0 else 1
lemma lowY {d} {p:Po} (l : d<2) (h : p.IsHomogeneous d) : ∃ c:Fin 4 → ℝ,(∀ m,el m≠d → c m=0) ∧ ∀ x,ev p x=∑ m,c m*Y m x := by
  suffices ∃ c:Fin 4 → ℝ,(∀ m,el m≠d → c m=0) ∧ ∀ x,ev p x=∑ m,c m*ev (Y0 m) x by
    --> this : ∃ c, (∀ (m : Fin 4), el m ≠ d → c m = 0) ∧ ∀ (x : Space), ev p x = ∑ m, c m * ev (Y0 m) x
    obtain ⟨c,a,b⟩ := this
    --> c : Fin 4 → ℝ;  a : ∀ (m : Fin 4), el m ≠ d → c m = 0
    --> b : ∀ (x : Space), ev p x = ∑ m, c m * ev (Y0 m) x
    refine ⟨fun m => c m*√(yn m),fun m h => by simp [a m h],fun x => (b x).trans (sum_congr rfl fun m _ => ?_)⟩
    --> x : Space;  m : Fin 4;  x✝ : m ∈ univ  ⊢ c m * ev (Y0 m) x = (fun m => c m * √(yn m)) m * Y m x
    have := yn0 m; unfold Y; /-> this : 0 < yn m  ⊢ c m * ev (Y0 m) x = (fun m => c m * √(yn m)) m * (ev (Y0 m) x / √(yn m)) -/ field_simp
  have z {p:Po} (h : p.IsHomogeneous 0) : ∃ c,p=MvPolynomial.C c := by
    rw [← MvPolynomial.totalDegree_zero_iff_isHomogeneous,MvPolynomial.totalDegree_eq_zero_iff_eq_C] at h; /-> h : p = MvPolynomial.C (MvPolynomial.coeff 0 p) -/ exact ⟨_,h⟩
  interval_cases d
  --> l : 0 < 2;  h : MvPolynomial.IsHomogeneous p 0
  --> ⊢ ∃ c, (∀ (m : Fin 4), el m ≠ 0 → c m = 0) ∧ ∀ (x : Space), ev p x = ∑ m, c m * ev (Y0 m) x
  · obtain ⟨c,rfl⟩ := z h
    --> c : ℝ;  h : (MvPolynomial.C c).IsHomogeneous 0
    --> ⊢ ∃ c_1, (∀ (m : Fin 4), el m ≠ 0 → c_1 m = 0) ∧ ∀ (x : Space), ev (MvPolynomial.C c) x = ∑ m, c_1 m * ev (Y0 m) x
    exact ⟨![c,0,0,0],by simp [Fin.forall_fin_succ,el],by simp [ev,Y0,Fin.sum_univ_four]⟩
  --> l : 1 < 2;  h : MvPolynomial.IsHomogeneous p 1
  --> ⊢ ∃ c, (∀ (m : Fin 4), el m ≠ 1 → c m = 0) ∧ ∀ (x : Space), ev p x = ∑ m, c m * ev (Y0 m) x
  · choose c a using fun i => z (h.pderiv (i:=i))
    --> c : Fin 3 → ℝ;  a : ∀ (i : Fin 3), (pderiv i) p = MvPolynomial.C (c i)
    have e := h.sum_X_mul_pderiv
    --> e : ∑ i, Z i * (pderiv i) p = 1 • p
    simp only [a,one_smul] at e
    --> e : ∑ x, Z x * MvPolynomial.C (c x) = p
    exact ⟨![0,c 0,c 1,c 2],by simp [el],by simp [← e,ev,Y0,Fin.sum_univ_four,Fin.sum_univ_three,mul_comm]⟩
lemma poinc {f : Space → ℝ} (h : ContDiff ℝ 1 f) : 6*∫ w,f w^2 ∂sp≤∫ w,∑ k,L k f w^2 ∂sp+∑ m,(6-el m*(el m+1):ℝ)*(∫ w,f w*Y m w ∂sp)^2 := by
  have lc := Lc h; have fc := h.continuous
  --> lc : ∀ (k : Fin 3), Continuous (L k f);  fc : Continuous f
  set R := ∫ w,∑ k,L k f w^2 ∂sp+∑ m,(6-el m*(el m+1):ℝ)*(∫ w,f w*Y m w ∂sp)^2 with hR
  --> ⊢ 6 * ∫ (w : ↑Sp), f ↑w ^ 2 ∂sp ≤ R
  have FF := Si (f:=fun w => f w^2) (by fun_prop)
  --> FF : HI sp (fun w => f ↑w ^ 2) (∫ (x : ↑Sp), f ↑x ^ 2 ∂sp)
  have key (p) : 6*∫ w,f w^2 ∂sp≤R+6*∫ w,(f w-ev p w)^2 ∂sp := by
    obtain ⟨q,a,b⟩ := dec p
    --> q : ℕ → Po;  a : ∀ (e : ℕ), Eg e (q e)
    --> b : ∀ (w : ↑Sp), ev p ↑w = ∑ e ∈ range (MvPolynomial.totalDegree p + 2), ev (q e) ↑w
    let s := range (p.totalDegree+2)
    let A (d) := ∫ w,f w*ev (q d) w ∂sp
    let B (d) := ∫ w,ev (q d) w*ev (q d) w ∂sp
    have FA (d) : HI sp (fun w => f w*ev (q d) w) (A d) := Si (by fun_prop)
    have O (d e) : HI sp (fun w => ev (q d) w*ev (q e) w) (if d=e then B d else 0) := by
      refine ⟨(Si (by fun_prop)).i,?_⟩
      --> ⊢ ∫ (x : ↑Sp), ev (q d) ↑x * ev (q e) ↑x ∂sp = if d = e then B d else 0
      split_ifs with n; subst n; /-> ⊢ ∫ (x : ↑Sp), ev (q d) ↑x * ev (q d) ↑x ∂sp = B d -/ rfl
      --> n : ¬d = e  ⊢ ∫ (x : ↑Sp), ev (q d) ↑x * ev (q e) ↑x ∂sp = 0
      have u := (green (evd (q d)) (a e)).e
      --> u : ∫ (x : ↑Sp), ∑ k, L k (ev (q d)) ↑x * L k (ev (q e)) ↑x ∂sp = ↑e * (↑e + 1) * ∫ (w : ↑Sp), ev (q d) ↑w * ev (q e) ↑w ∂sp
      have v := (green (evd (q e)) (a d)).e
      --> v : ∫ (x : ↑Sp), ∑ k, L k (ev (q e)) ↑x * L k (ev (q d)) ↑x ∂sp = ↑d * (↑d + 1) * ∫ (w : ↑Sp), ev (q e) ↑w * ev (q d) ↑w ∂sp
      simp only [mul_comm (L _ (ev (q e)) _),mul_comm (ev (q e) _)] at v
      --> v : ∫ (x : ↑Sp), ∑ x_1, L x_1 (ev (q d)) ↑x * L x_1 (ev (q e)) ↑x ∂sp = ↑d * (↑d + 1) * ∫ (w : ↑Sp), ev (q d) ↑w * ev (q e) ↑w ∂sp
      by_contra z
      --> z : ¬∫ (x : ↑Sp), ev (q d) ↑x * ev (q e) ↑x ∂sp = 0  ⊢ False
      have : e*(e+1)=d*(d+1) := by exact_mod_cast mul_right_cancel₀ z (u.symm.trans v)
      apply n; /-> ⊢ d = e -/ apply le_antisymm <;> nlinarith only [this]
    let c (d:ℕ) : ℝ := if d<2 then 1 else 6/(d*(d+1))
    have P := (((Si (f:=fun w => ∑ k,L k f w^2) (by fun_prop)).sub ((HI.sum s fun d _ => (green h (a d)).mul (c d)).mul 2)).add (.sum s fun d _ => .sum s fun e _ => (green (evd (q d)) (a e)).mul (c d*c e))).nn fun w => by
      --> w : ↑Sp
      --> ⊢ 0 ≤ ∑ k, L k f ↑w ^ 2 - 2 * ∑ i ∈ s, c i * ∑ k, L k f ↑w * L k (ev (q i)) ↑w + ∑ i ∈ s, ∑ i_1 ∈ s, c i * c i_1 * ∑ k, L k (ev (q i)) ↑w * L k (ev (q i_1)) ↑w
      refine (sum_nonneg fun k (_:k∈univ) => sq_nonneg (L k f w-∑ d∈s,c d*L k (ev (q d)) w)).trans_eq ?_
      --> ⊢ ∑ i, (L i f ↑w - ∑ d ∈ s, c d * L i (ev (q d)) ↑w) ^ 2 = …
      simp only [sub_sq,sum_add_distrib,sum_sub_distrib]; congr 1
      --> ⊢ ∑ x, L x f ↑w ^ 2 - ∑ x, 2 * L x f ↑w * ∑ d ∈ s, c d * L x (ev (q d)) ↑w = …
      · congr 1; simp only [mul_sum]; rw [sum_comm]; sc; /-> x✝³ : ℕ;  x✝² : x✝³ ∈ s;  x✝¹ : Fin 3;  x✝ : x✝¹ ∈ univ  ⊢ 2 * L x✝¹ f ↑w * (c x✝³ * L x✝¹ (ev (q x✝³)) ↑w) = 2 * (c x✝³ * (L x✝¹ f ↑w * L x✝¹ (ev (q x✝³)) ↑w)) -/ ring
      --> ⊢ ∑ x, (∑ d ∈ s, c d * L x (ev (q d)) ↑w) ^ 2 = …
      · simp only [sq,sum_mul_sum]; simp only [mul_sum]; rw [sum_comm]; sc; rw [sum_comm]; sc; /-> x✝⁵ : ℕ;  x✝⁴ : x✝⁵ ∈ s;  x✝³ : ℕ;  x✝² : x✝³ ∈ s;  x✝¹ : Fin 3;  x✝ : x✝¹ ∈ univ  ⊢ c x✝⁵ * L x✝¹ (ev (q x✝⁵)) ↑w * (c x✝³ * L x✝¹ (ev (q x✝³)) ↑w) = c x✝⁵ * c x✝³ * (L x✝¹ (ev (q x✝⁵)) ↑w * L x✝¹ (ev (q x✝³)) ↑w) -/ ring
    --> P : 0 ≤ ∫ (x : ↑Sp), ∑ k, L k f ↑x ^ 2 ∂sp - 2 * ∑ i ∈ s, c i * (↑i * (↑i + 1) * ∫ (w : ↑Sp), f ↑w * ev (q i) ↑w ∂sp) + ∑ i ∈ s, ∑ i_1 ∈ s, c i * c i_1 * (↑i_1 * (↑i_1 + 1) * ∫ (w : ↑Sp), ev (q i) ↑w * ev (q i_1) ↑w ∂sp)
    have Q := (((FF.sub ((HI.sum s fun d _ => FA d).mul 2)).add (.sum s fun d _ => .sum s fun e _ => O d e)).c (g:=fun w:Sp => (f w-ev p w)^2) (fun w => by rw [b,← sum_mul_sum,← mul_sum]; ring) rfl).e
    --> Q : ∫ (x : ↑Sp), (f ↑x - ev p ↑x) ^ 2 ∂sp = ∫ (x : ↑Sp), f ↑x ^ 2 ∂sp - 2 * ∑ i ∈ s, A i + ∑ i ∈ s, ∑ i_1 ∈ s, if i = i_1 then B i else 0
    have T (d:ℕ) : 12*A d-6*B d≤2*(c d*(d*(d+1)*A d))-c d*c d*(d*(d+1)*B d)+∑ m,if el m=d then (6-el m*(el m+1):ℝ)*(∫ w,f w*Y m w ∂sp)^2 else 0 := by
      by_cases l : d<2
      --> l : d < 2
      · obtain ⟨z,u,v⟩ := lowY l ((a d).2 l)
        --> z : Fin 4 → ℝ;  u : ∀ (m : Fin 4), el m ≠ d → z m = 0
        --> v : ∀ (x : Space), ev (q d) x = ∑ m, z m * Y m x
        have x := (bess (f:=fun w => f w) (by fun_prop) z).e
        --> x : ∫ (x : ↑Sp), (f ↑x - ∑ m, z m * Y m ↑x) ^ 2 ∂sp = ∫ (w : ↑Sp), f ↑w ^ 2 ∂sp - 2 * ∑ m, z m * ∫ (w : ↑Sp), f ↑w * Y m ↑w ∂sp + ∑ m, z m ^ 2
        have y := (((FF.sub ((FA d).mul 2)).add (O d d)).c (g:=fun w:Sp => (f w-∑ m,z m*Y m w)^2) (fun w => by rw [← v]; ring) rfl).e
        --> y : ∫ (x : ↑Sp), (f ↑x - ∑ m, z m * Y m ↑x) ^ 2 ∂sp = ∫ (x : ↑Sp), f ↑x ^ 2 ∂sp - 2 * A d + if d = d then B d else 0
        have t (m) := sq_nonneg (z m-∫ w,f w*Y m w ∂sp)
        --> t : ∀ (m : Fin 4), 0 ≤ (z m - ∫ (w : ↑Sp), f ↑w * Y m ↑w ∂sp) ^ 2
        rw [x,if_pos rfl] at y; simp only [Fin.sum_univ_four] at y ⊢
        --> y : ∫ (w : ↑Sp), f ↑w ^ 2 ∂sp - 2 * (z 0 * ∫ (w : ↑Sp), f ↑w * Y 0 ↑w ∂sp + z 1 * ∫ (w : ↑Sp), f ↑w * Y 1 ↑w ∂sp + z 2 * ∫ (w : ↑Sp), f ↑w * Y 2 ↑w ∂sp + z 3 * ∫ (w : ↑Sp), f ↑w * Y 3 ↑w ∂sp) + (z 0 ^ 2 + z 1 ^ 2 + z 2 ^ 2 + z 3 ^ 2) = ∫ (w : ↑Sp), f ↑w ^ 2 ∂sp - 2 * A d + B d
        --> ⊢ 12 * A d - 6 * B d ≤ … + ((((if el 0 = d then (6 - ↑(el 0) * (↑(el 0) + 1)) * (∫ (w : ↑Sp), f ↑w * Y 0 ↑w ∂sp) ^ 2 else 0) + if el 1 = d then (6 - ↑(el 1) * (↑(el 1) + 1)) * (∫ (w : ↑Sp), f ↑w * Y 1 ↑w ∂sp) ^ 2 else 0) + if el 2 = d then (6 - ↑(el 2) * (↑(el 2) + 1)) * (∫ (w : ↑Sp), f ↑w * Y 2 ↑w ∂sp) ^ 2 else 0) + if el 3 = d then (6 - ↑(el 3) * (↑(el 3) + 1)) * (∫ (w : ↑Sp), f ↑w * Y 3 ↑w ∂sp) ^ 2 else 0)
        interval_cases d
        --> l : 0 < 2;  u : ∀ (m : Fin 4), el m ≠ 0 → z m = 0;  v : ∀ (x : Space), ev (q 0) x = ∑ m, z m * Y m x
        --> y : … = ∫ (w : ↑Sp), f ↑w ^ 2 ∂sp - 2 * A 0 + B 0
        --> ⊢ 12 * A 0 - 6 * B 0 ≤ 2 * (c 0 * (↑0 * (↑0 + 1) * A 0)) - c 0 * c 0 * (↑0 * (↑0 + 1) * B 0) + ((((if el 0 = 0 then … else 0) + if el 1 = 0 then … else 0) + if el 2 = 0 then … else 0) + if el 3 = 0 then … else 0)
        · rw [u 1 (by decide),u 2 (by decide),u 3 (by decide)] at y; simp [c,el]; /-> y : ∫ (w : ↑Sp), f ↑w ^ 2 ∂sp - 2 * (… + 0 * ∫ (w : ↑Sp), f ↑w * Y 1 ↑w ∂sp + 0 * ∫ (w : ↑Sp), f ↑w * Y 2 ↑w ∂sp + 0 * ∫ (w : ↑Sp), f ↑w * Y 3 ↑w ∂sp) + (z 0 ^ 2 + 0 ^ 2 + 0 ^ 2 + 0 ^ 2) = …  ⊢ 12 * A 0 ≤ 6 * (∫ (w : ↑Sp), f ↑w * Y 0 ↑w ∂sp) ^ 2 + 6 * B 0 -/ linarith only [y,t 0]
        --> l : 1 < 2;  u : ∀ (m : Fin 4), el m ≠ 1 → z m = 0;  v : ∀ (x : Space), ev (q 1) x = ∑ m, z m * Y m x
        --> y : … = ∫ (w : ↑Sp), f ↑w ^ 2 ∂sp - 2 * A 1 + B 1
        --> ⊢ 12 * A 1 - 6 * B 1 ≤ 2 * (c 1 * (↑1 * (↑1 + 1) * A 1)) - c 1 * c 1 * (↑1 * (↑1 + 1) * B 1) + ((((if el 0 = 1 then … else 0) + if el 1 = 1 then … else 0) + if el 2 = 1 then … else 0) + if el 3 = 1 then … else 0)
        · rw [u 0 (by decide)] at y; simp [c,el]; /-> y : ∫ (w : ↑Sp), f ↑w ^ 2 ∂sp - 2 * (0 * ∫ (w : ↑Sp), f ↑w * Y 0 ↑w ∂sp + … + … + …) + (0 ^ 2 + z 1 ^ 2 + z 2 ^ 2 + z 3 ^ 2) = …  ⊢ 12 * A 1 ≤ 2 * ((1 + 1) * A 1) - (1 + 1) * B 1 + ((6 - (1 + 1)) * … + (6 - (1 + 1)) * … + (6 - (1 + 1)) * …) + 6 * B 1 -/ linarith only [y,t 1,t 2,t 3]
      --> l : ¬d < 2
      · have n (m) : el m≠d := by unfold el; /-> ⊢ (if m = 0 then 0 else 1) ≠ d -/ split_ifs <;> omega
        have d2 : (2:ℝ)≤d := by exact_mod_cast not_lt.1 l
        have e : c d*(d*(d+1))=6 := by simp only [c,if_neg l]; /-> ⊢ 6 / (↑d * (↑d + 1)) * (↑d * (↑d + 1)) = 6 -/ field_simp
        have c1 : c d≤1 := by simp only [c,if_neg l]; rw [div_le_one (by positivity)]; /-> ⊢ 6 ≤ ↑d * (↑d + 1) -/ nlinarith only [d2]
        have B0 : 0≤B d := integral_nonneg fun _ => mul_self_nonneg _
        simp only [n,if_false,sum_const_zero]
        --> ⊢ 12 * A d - 6 * B d ≤ 2 * (c d * (↑d * (↑d + 1) * A d)) - c d * c d * (↑d * (↑d + 1) * B d) + 0
        linear_combination (c d*B d-2*A d)*e+6*mul_le_mul_of_nonneg_right c1 B0
    have T := sum_le_sum fun d (_:d∈s) => T d
    --> T : ∑ i ∈ s, (12 * A i - 6 * B i) ≤ ∑ i ∈ s, (2 * (c i * (↑i * (↑i + 1) * A i)) - c i * c i * (↑i * (↑i + 1) * B i) + ∑ m, if el m = i then … else 0)
    have ms (m) : el m∈s := by simp only [s,mem_range,el]; /-> ⊢ (if m = 0 then 0 else 1) < MvPolynomial.totalDegree p + 2 -/ split_ifs <;> omega
    rw [sum_add_distrib,sum_comm] at T
    --> T : ∑ i ∈ s, (12 * A i - 6 * B i) ≤ ∑ x ∈ s, (2 * (c x * (↑x * (↑x + 1) * A x)) - c x * c x * (↑x * (↑x + 1) * B x)) + ∑ y, ∑ x ∈ s, if el y = x then (6 - ↑(el y) * (↑(el y) + 1)) * (∫ (w : ↑Sp), f ↑w * Y y ↑w ∂sp) ^ 2 else 0
    simp only [sum_ite_eq,ms,if_true,sum_sub_distrib,← mul_sum] at T
    --> T : 12 * ∑ i ∈ s, A i - 6 * ∑ i ∈ s, B i ≤ 2 * ∑ i ∈ s, c i * (↑i * (↑i + 1) * A i) - ∑ x ∈ s, c x * c x * (↑x * (↑x + 1) * B x) + ∑ x, (6 - ↑(el x) * (↑(el x) + 1)) * (∫ (w : ↑Sp), f ↑w * Y x ↑w ∂sp) ^ 2
    simp +contextual only [(O _ _).e,mul_ite,mul_zero,sum_ite_eq,if_true] at P Q
    --> P : 0 ≤ … + ∑ x ∈ s, c x * c x * (↑x * (↑x + 1) * B x)
    --> Q : ∫ (x : ↑Sp), (f ↑x - ev p ↑x) ^ 2 ∂sp = ∫ (x : ↑Sp), f ↑x ^ 2 ∂sp - 2 * ∑ i ∈ s, A i + ∑ x ∈ s, B x
    simp only [A] at T Q; /-> T : 12 * ∑ x ∈ s, ∫ (w : ↑Sp), f ↑w * ev (q x) ↑w ∂sp - 6 * ∑ i ∈ s, B i ≤ 2 * ∑ x ∈ s, c x * (↑x * (↑x + 1) * ∫ (w : ↑Sp), f ↑w * ev (q x) ↑w ∂sp) - … + …;  Q : … = ∫ (x : ↑Sp), f ↑x ^ 2 ∂sp - 2 * ∑ x ∈ s, ∫ (w : ↑Sp), f ↑w * ev (q x) ↑w ∂sp + ∑ x ∈ s, B x -/ linarith only [T,P,Q,hR]
  refine le_of_forall_pos_le_add fun ε e => ?_
  --> ε : ℝ;  e : 0 < ε  ⊢ 6 * ∫ (w : ↑Sp), f ↑w ^ 2 ∂sp ≤ R + ε
  have a0 := ar0
  --> a0 : 0 < ar
  let Φ : Po →ₐ[ℝ] C(Sp,ℝ) := MvPolynomial.aeval fun i => ⟨fun w => w.1 i,by fun_prop⟩
  have Φe (p w) : Φ p w=ev p w := by unfold Φ ev; /-> ⊢ ((MvPolynomial.aeval fun i => { toFun := fun w => (↑w).ofLp i, continuous_toFun := ⋯ }) p) w = (MvPolynomial.eval fun i => (↑w).ofLp i) p -/ induction p using MvPolynomial.induction_on <;> simp [*]
  obtain ⟨⟨_,p,rfl⟩,hp⟩ := ContinuousMap.exists_mem_subalgebra_near_continuous_of_separatesPoints Φ.range (fun x y n => by
    --> x y : ↑Sp;  n : x ≠ y  ⊢ ∃ f ∈ (fun f => ⇑f) '' ↑Φ.range, f x ≠ f y
    obtain ⟨i,h⟩ : ∃ i,x.1 i≠y.1 i := by contrapose! n; ext i; /-> n : ∀ (i : Fin 3), (↑x).ofLp i = (↑y).ofLp i;  i : Fin 3  ⊢ (↑x).ofLp i = (↑y).ofLp i -/ exact n i
    exact ⟨_,⟨Φ (Z i),⟨_,rfl⟩,rfl⟩,by simpa [Φe,ev] using h⟩) (fun w => f w) (by fun_prop) √(ε/6/ar) (by positivity)
  --> p : Po;  hp : ∀ (x : ↑Sp), ‖↑⟨Φ.toRingHom p, ⋯⟩ x - f ↑x‖ < √(ε / 6 / ar)
  have := (Si (f:=fun w => (f w-ev p w)^2) (by fun_prop)).le (Si (f:=fun _ => ε/6/ar) (by fun_prop)) (.of_forall fun w => by
    --> w : ↑Sp  ⊢ (f ↑w - ev p ↑w) ^ 2 ≤ ε / 6 / ar
    have : |Φ p w-f w|<_ := hp w
    --> this : |(Φ p) w - f ↑w| < √(ε / 6 / ar)
    rw [Φe,abs_sub_comm,lt_sqrt (abs_nonneg _),sq_abs] at this; /-> this : (f ↑w - ev p ↑w) ^ 2 < ε / 6 / ar -/ exact this.le)
  --> this : ∫ (x : ↑Sp), (f ↑x - ev p ↑x) ^ 2 ∂sp ≤ ∫ (x : ↑Sp), ε / 6 / ar ∂sp
  rw [integral_const,smul_eq_mul,← ar,mul_div_cancel₀ _ a0.ne'] at this
  --> this : ∫ (x : ↑Sp), (f ↑x - ev p ↑x) ^ 2 ∂sp ≤ ε / 6
  linarith [key p]
end Ar
end
end
section
open MeasureTheory Real Numerics
set_option maxHeartbeats 600000
set_option maxRecDepth 10000
noncomputable section
namespace Ar
section
variable {α β : Type*} [TopologicalSpace α] [MeasurableSpace α] [BorelSpace α] [TopologicalSpace β] [MeasurableSpace β] [BorelSpace β] {f g : α → ℝ}
structure LB (f : α → ℝ) : Prop where
  m : Measurable f
  b : ∃ g:α → ℝ,Continuous g ∧ ∀ x,|f x|≤g x
lemma LB.of (h : Continuous f) : LB f := ⟨h.measurable,_,h.abs,fun _ => le_rfl⟩
lemma LB.add : LB f → LB g → LB fun x => f x+g x := …  -- left out, as it's much like another proof
lemma LB.sub : LB f → LB g → LB fun x => f x-g x := fun ⟨a,_,b,c⟩ ⟨d,_,e,f⟩ => ⟨a.sub d,_,b.add e,fun x => (abs_sub _ _).trans (add_le_add (c x) (f x))⟩
lemma LB.mul : LB f → LB g → LB fun x => f x*g x := fun ⟨a,_,b,c⟩ ⟨d,_,e,f⟩ => ⟨a.mul d,_,b.mul e,fun x => (abs_mul _ _).trans_le (mul_le_mul (c x) (f x) (abs_nonneg _) ((abs_nonneg _).trans (c x)))⟩
lemma LB.comp {k : β → α} : LB f → Continuous k → LB fun x => f (k x) := fun ⟨a,_,b,c⟩ h => ⟨a.comp h.measurable,_,b.comp h,fun _ => c _⟩
lemma LB.on [T2Space α] {μ : Measure α} [IsFiniteMeasureOnCompacts μ] {s} : LB f → IsCompact s → IntegrableOn f s μ := fun ⟨a,_,b,c⟩ h => Integrable.mono' (b.continuousOn.integrableOn_compact h) a.aestronglyMeasurable (.of_forall c)
lemma LB.i [T2Space α] {μ : Measure α} [IsFiniteMeasureOnCompacts μ] (h : LB f) (c : HasCompactSupport f) : Integrable f μ := (integrableOn_iff_integrable_of_support_subset (subset_tsupport f)).1 (h.on c)
lemma LB.ii {f : ℝ → ℝ} (h : LB f) (a b) : IntervalIntegrable f volume a b := (h.on isCompact_uIcc).intervalIntegrable
lemma wint {μ : Measure α} {k : α → ℝ} (h : Integrable (fun x => g x*k x) μ) (c : Continuous g) (n : ∀ x,g x≠0) (d : Continuous f) (s : HasCompactSupport f) : Integrable (fun x => k x*f x^2) μ := by
  have C : Continuous fun x => f x*(f x/g x) := d.mul (d.div c n)
  obtain ⟨B,b⟩ := C.bounded_above_of_compact_support s.mul_right
  --> B : ℝ;  b : ∀ (x : α), ‖f x * (f x / g x)‖ ≤ B
  exact (h.bdd_mul C.aestronglyMeasurable (.of_forall b)).congr (.of_forall fun x => by have := n x; dsimp only; /-> x : α;  this : g x ≠ 0  ⊢ f x * (f x / g x) * (g x * k x) = k x * f x ^ 2 -/ field_simp)
end
lemma G1 (x) : G 1 0 x≠0 := by unfold G ga; positivity
@[fun_prop] lemma Gc : Continuous (G 1 0) := by unfold G ga; /-> ⊢ Continuous fun x => rexp (-‖x - 0‖ ^ 2 / 1) / √(π * 1) ^ 3 -/ fun_prop
lemma prim {f c : ℝ → ℝ} (h : LB f) (k : Continuous c) {a b x} (e : ∀ x∈Set.Ioo a b,f x=c x) (m : x∈Set.Ioo a b) : HasDerivAt (fun x => ∫ t in 0..x,f t) (c x) x := by
  rw [← e x m]
  --> ⊢ HasDerivAt (fun x => ∫ (t : ℝ) in 0..x, f t) (f x) x
  exact intervalIntegral.integral_hasDerivAt_right (h.ii _ _) h.m.stronglyMeasurable.stronglyMeasurableAtFilter ((k.continuousOn.congr e).continuousAt (Ioo_mem_nhds m.1 m.2))
lemma mono {f : ℝ → ℝ} {a b} (l : a<b) (c : Continuous f) (h : ∀ x∈Set.Ioo a b,∃ d,HasDerivAt f d x ∧ 0≤d) : f a≤f b := by
  choose! d u v using h
  --> d : ℝ → ℝ;  u : ∀ x ∈ Set.Ioo a b, HasDerivAt f (d x) x;  v : ∀ x ∈ Set.Ioo a b, 0 ≤ d x
  obtain ⟨x,m,e⟩ := exists_hasDerivAt_eq_slope f d l c.continuousOn u
  --> x : ℝ;  m : x ∈ Set.Ioo a b;  e : d x = (f b - f a) / (b - a)
  have := v x m; rw [e,le_div_iff₀ (by linarith)] at this; /-> this : 0 * (b - a) ≤ f b - f a -/ linarith
def Chan (R : ℝ) (v : ℝ → ℝ) (l : ℕ) (F : Fin 3 → ℝ → ℝ) := ∀ u p:ℝ → ℝ,(∀ x,HasDerivAt u (p x) x) → Continuous p → 0≤(∫ r in 0..R,r^2*p r^2/2+(l*(l+1)/2-18*r)*u r^2+v r*(r^2*u r^2))+∑ k,(∫ r in 0..R,F k r*(r^2*u r))^2
open Finset
lemma stepLB {ix : ℝ → ℕ} {n} (m : Measurable ix) (b : ∀ x,ix x≤n) (g : ℕ → ℝ) : LB fun x => g (ix x) :=
  ⟨measurable_from_nat.comp m,fun _ => ∑ j∈range (n+1),|g j|,continuous_const,fun x => single_le_sum (f:=fun j => |g j|) (fun _ _ => abs_nonneg _) (mem_range_succ_iff.2 (b x))⟩
lemma chan (n l) (ix : ℝ → ℕ) (im : Measurable ix) (ib : ∀ x,ix x≤n) (i0 : ∀ x≤rad 0,ix x=0) (ie : ∀ j<n,∀ x∈Set.Ioo (rad j) (rad (j+1)),ix x=j)
    (r0 : 0<rad 0) (r1 : rad 0≤0.001) (v0 : 0≤vv 0) (rs : ∀ j<n,rad j<rad (j+1)) (hc : ∀ j<n,∀ e<2,psd 5 (cell l j e)) (h0 : 10*rad 0^2≤ st l 0 0 0)
    (hn : psd 4 fun a b => (if a=b∧0<a then 1 else 0:ℕ)-st l n a b) :
    ∃ F:Fin 3 → ℝ → ℝ,(∀ k,LB (F k)) ∧ (∀ k,∫ r in 0..rad n,F k r*F k r*r^2=∑ j∈range n,gg l (j/100) k^2*(1/rad j-1/rad (j+1))) ∧ Chan (rad n) (fun x => vv (ix x/100)) l F := by
  have rp (j) (h:j≤n) : rad 0≤rad j := by induction j with | zero => rfl | succ j ih => exact (ih (by omega)).trans (rs j h).le
  let F (k:Fin 3) (x) := (if rad 0<x then 1 else 0)*gg l (ix x/100) k*(1/max x (rad 0)^2)
  have FL (k) : LB (F k) := ((LB.mk (Measurable.ite measurableSet_Ioi measurable_const measurable_const) ⟨fun _ => 1,continuous_const,fun x => by split_ifs <;> simp⟩).mul (stepLB im ib fun j => gg l (j/100) k)).mul (.of (continuous_const.div (by fun_prop) fun x => by positivity))
  have F0 (k) (u:ℝ → ℝ) : ∫ r in 0..rad 0,F k r*u r=0 := by
    rw [intervalIntegral.integral_of_le r0.le]; /-> ⊢ ∫ (x : ℝ) in Set.Ioc 0 (rad 0), F k x * u x ∂volume = 0 -/ exact setIntegral_eq_zero_of_forall_eq_zero fun x m => by simp [F,m.2.not_gt]
  have Fe (k j) (h:j<n) (x) (m:x∈Set.Ioo (rad j) (rad (j+1))) : 0<x ∧ F k x=gg l (j/100) k/x^2 := by
    have := (rp j h.le).trans_lt m.1
    --> this : rad 0 < x
    exact ⟨r0.trans this,by simp [F,this,this.le,ie j h x m,div_eq_mul_inv]⟩
  clear_value F
  refine ⟨F,FL,fun k => ?_,fun u p d pc => ?_⟩
  --> k : Fin 3
  --> ⊢ ∫ (r : ℝ) in 0..rad n, F k r * F k r * r ^ 2 = ∑ j ∈ range n, gg l (j / 100) ↑k ^ 2 * (1 / rad j - 1 / rad (j + 1))
  · have I := (((FL k).mul (FL k)).mul (.of (continuous_pow 2))).ii
    --> I : ∀ (a b : ℝ), IntervalIntegrable (fun x => F k x * F k x * x ^ 2) volume a b
    rw [← intervalIntegral.integral_add_adjacent_intervals (I 0 (rad 0)) (I _ _),← intervalIntegral.sum_integral_adjacent_intervals (a:=rad) (n:=n) fun _ _ => I _ _]
    --> ⊢ (∫ (x : ℝ) in 0..rad 0, F k x * F k x * x ^ 2) + ∑ k_1 ∈ range n, ∫ (x : ℝ) in rad k_1..rad (k_1 + 1), F k x * F k x * x ^ 2 = …
    rw [show ∫ r in 0..rad 0,F k r*F k r*r^2=0 by simp only [mul_assoc,F0],zero_add]
    --> ⊢ ∑ k_1 ∈ range n, ∫ (x : ℝ) in rad k_1..rad (k_1 + 1), F k x * F k x * x ^ 2 = ∑ j ∈ range n, gg l (j / 100) ↑k ^ 2 * (1 / rad j - 1 / rad (j + 1))
    refine sum_congr rfl fun j h => ?_
    --> j : ℕ;  h : j ∈ range n
    --> ⊢ ∫ (x : ℝ) in rad j..rad (j + 1), F k x * F k x * x ^ 2 = gg l (j / 100) ↑k ^ 2 * (1 / rad j - 1 / rad (j + 1))
    have h := mem_range.1 h
    --> h : j < n
    rw [intervalIntegral.integral_eq_sub_of_hasDerivAt_of_le (f:=fun x => -gg l (j/100) k^2*x⁻¹) (rs j h).le (continuousOn_const.mul (continuousOn_id.inv₀ fun x m => (r0.trans_le ((rp j h.le).trans m.1)).ne')) _ (I _ _)]; /-> ⊢ -gg l (j / 100) ↑k ^ 2 * (rad (j + 1))⁻¹ - -gg l (j / 100) ↑k ^ 2 * (rad j)⁻¹ = … -/ ring
    --> ⊢ ∀ x ∈ Set.Ioo (rad j) (rad (j + 1)), HasDerivAt (fun x => -gg l (j / 100) ↑k ^ 2 * x⁻¹) (F k x * F k x * x ^ 2) x
    intro x m; obtain ⟨a,b⟩ := Fe k j h x m
    --> x : ℝ;  m : x ∈ Set.Ioo (rad j) (rad (j + 1));  a : 0 < x;  b : F k x = gg l (j / 100) ↑k / x ^ 2
    exact ((hasDerivAt_inv a.ne').const_mul _).congr_deriv (by rw [b]; /-> ⊢ -gg l (j / 100) ↑k ^ 2 * -(x ^ 2)⁻¹ = gg l (j / 100) ↑k / x ^ 2 * (gg l (j / 100) ↑k / x ^ 2) * x ^ 2 -/ field_simp)
  --> u p : ℝ → ℝ;  d : ∀ (x : ℝ), HasDerivAt u (p x) x;  pc : Continuous p
  --> ⊢ 0 ≤ (∫ (r : ℝ) in 0..rad n, r ^ 2 * p r ^ 2 / 2 + (↑l * (↑l + 1) / 2 - 18 * r) * u r ^ 2 + (fun x => vv (ix x / 100)) r * (r ^ 2 * u r ^ 2)) + ∑ k, (∫ (r : ℝ) in 0..rad n, F k r * (r ^ 2 * u r)) ^ 2
  have uc : Continuous u := continuous_iff_continuousAt.2 fun x => (d x).continuousAt
  let e (v r:ℝ) := r^2*p r^2/2+(l*(l+1)/2-18*r)*u r^2+v*(r^2*u r^2)
  have eL : LB fun r => e (vv (ix r/100)) r := .add (.of (by fun_prop)) ((stepLB im ib fun j => vv (j/100)).mul (.of (by fun_prop)))
  have iL (k) : LB fun r => F k r*(r^2*u r) := (FL k).mul (.of (by fun_prop))
  let E (x) := ∫ r in 0..x,e (vv (ix r/100)) r
  let I (k x) := ∫ r in 0..x,F k r*(r^2*u r)
  have Ec : Continuous E := intervalIntegral.continuous_primitive eL.ii _
  let z : Fin 4 → ℝ → ℝ := ![u,I 0,I 1,I 2]
  have zc (a) : Continuous (z a) := by fin_cases a; exact uc; /-> ⊢ Continuous (z ((fun i => i) ⟨1, ⋯⟩)) -/ all_goals exact intervalIntegral.continuous_primitive (iL _).ii _
  let Q (j x) := ∑ a:Fin 4,∑ b:Fin 4,st l j a b*(z a x*z b x)
  have key (j) (h:j≤n) : 0≤E (rad j)+Q j (rad j) := by
    induction j with
    | zero =>
      --> h : 0 ≤ n  ⊢ 0 ≤ E (rad 0) + Q 0 (rad 0)
      have := mono (f:=fun x => E x+10*(x*u x)^2) r0 (by fun_prop) fun x m => ⟨_,(prim (c:=e (vv 0)) eL (by fun_prop) (fun x m => by rw [i0 x m.2.le]) m).add ((((hasDerivAt_id' x).fun_mul (d x)).fun_pow 2).const_mul 10),by
        --> x : ℝ;  m : x ∈ Set.Ioo 0 (rad 0)
        --> ⊢ 0 ≤ e (vv 0) x + 10 * (↑2 * (x * u x) ^ (2 - 1) * (1 * u x + x * p x))
        have a := m.1; have b : 0≤2-200*x := by linarith only [m.2,r1]
        --> a : 0 < x
        have : 0≤(x*(p x+20*u x))^2/2+(l*(l+1)/2+x*(2-200*x)+vv 0*x^2)*u x^2 := by positivity
        refine this.trans_eq ?_; simp [e]; /-> ⊢ (x * (p x + 20 * u x)) ^ 2 / 2 + (↑l * (↑l + 1) / 2 + x * (2 - 200 * x) + vv 0 * x ^ 2) * u x ^ 2 = x ^ 2 * p x ^ 2 / 2 + (↑l * (↑l + 1) / 2 - 18 * x) * u x ^ 2 + vv 0 * (x ^ 2 * u x ^ 2) + 10 * (2 * (x * u x) * (u x + x * p x)) -/ ring⟩
      --> this : E 0 + 10 * (0 * u 0) ^ 2 ≤ E (rad 0) + 10 * (rad 0 * u (rad 0)) ^ 2
      have a : E 0=0 := intervalIntegral.integral_same
      simp [Q,z,Fin.sum_univ_four,I,F0]
      --> ⊢ 0 ≤ E (rad 0) + st l 0 0 0 * (u (rad 0) * u (rad 0))
      nlinarith only [this,a,mul_le_mul_of_nonneg_right h0 (sq_nonneg (u (rad 0)))]
    | succ j ih =>
      --> ih : j ≤ n → 0 ≤ E (rad j) + Q j (rad j);  h : j + 1 ≤ n
      --> ⊢ 0 ≤ E (rad (j + 1)) + Q (j + 1) (rad (j + 1))
      have w := sub_pos.2 (rs j h)
      --> w : 0 < rad (j + 1) - rad j
      have := mono (f:=fun x => E x+((rad (j+1)-x)*Q j x+(x-rad j)*Q (j+1) x)/(rad (j+1)-rad j)) (rs j h) (by fun_prop) fun x m => by
        --> x : ℝ;  m : x ∈ Set.Ioo (rad j) (rad (j + 1))
        --> ⊢ ∃ d, HasDerivAt (fun x => E x + ((rad (j + 1) - x) * Q j x + (x - rad j) * Q (j + 1) x) / (rad (j + 1) - rad j)) d x ∧ 0 ≤ d
        have dI (k:Fin 3) : HasDerivAt (I k) (gg l (j/100) k*u x) x := prim (c:=fun x => gg l (j/100) k*u x) (iL k) (by fun_prop) (fun x m => by obtain ⟨a,b⟩ := Fe k j h x m; rw [b]; field_simp) m
        have dz (a) : HasDerivAt (z a) (![p x,gg l (j/100) 0*u x,gg l (j/100) 1*u x,gg l (j/100) 2*u x] a) x := by fin_cases a; /-> ⊢ HasDerivAt (z ((fun i => i) ⟨0, ⋯⟩)) (… ((fun i => i) ⟨0, ⋯⟩)) x -/ exacts [d x,dI 0,dI 1,dI 2]
        have dQ (j) := HasDerivAt.fun_sum (u:=univ) fun (a:Fin 4) _ => HasDerivAt.fun_sum (u:=univ) fun (b:Fin 4) _ => ((dz a).fun_mul (dz b)).const_mul (st l j a b)
        --> dQ : ∀ (j_1 : ℕ), HasDerivAt (fun y => ∑ i, ∑ i_1, st l j_1 ↑i ↑i_1 * (z i y * z i_1 y)) (∑ i, ∑ i_1, st l j_1 ↑i ↑i_1 * (![p x, gg l (j / 100) 0 * u x, gg l (j / 100) 1 * u x, gg l (j / 100) 2 * u x] i * z i_1 x + z i x * ![p x, gg l (j / 100) 0 * u x, gg l (j / 100) 1 * u x, gg l (j / 100) 2 * u x] i_1)) x
        refine ⟨_,(prim (c:=e (vv (j/100))) eL (by fun_prop) (fun x m => by rw [ie j h x m]) m).add (((((hasDerivAt_id' x).const_sub _).fun_mul (dQ j)).add (((hasDerivAt_id' x).sub_const _).fun_mul (dQ (j+1)))).div_const _),?_⟩
        have C (t ht) := hc j h t ht fun a => if a=0 then u x else if a=1 then I 0 x else if a=2 then I 1 x else if a=3 then I 2 x else p x
        --> C : ∀ t < 2, 0 ≤ ∑ i ∈ range 5, ∑ j_1 ∈ range 5, (if i = 0 then u x else if i = 1 then I 0 x else if i = 2 then I 1 x else if i = 3 then I 2 x else p x) * cell l j t i j_1 * if j_1 = 0 then u x else if j_1 = 1 then I 0 x else if j_1 = 2 then I 1 x else if j_1 = 3 then I 2 x else p x
        --> ⊢ (long)
        have T := div_nonneg (add_nonneg (mul_nonneg (sub_pos.2 m.2).le (C 0 (by omega))) (mul_nonneg (sub_pos.2 m.1).le (C 1 (by omega)))) w.le
        have a := r0.le.trans (rp j (by omega))
        --> a : 0 ≤ rad j  ⊢ (long)
        have a1 : rad j^2≤x^2 := pow_le_pow_left₀ a m.1.le 2
        have a2 : x^2≤rad (j+1)^2 := pow_le_pow_left₀ (a.trans m.1.le) m.2.le 2
        have b : bb l j≤l*(l+1)/2+x^2*vv (j/100)-18*x := by
          have : min (rad j^2*vv (j/100)) (rad (j+1)^2*vv (j/100))≤x^2*vv (j/100) := by
            rcases le_total 0 (vv (j/100)) with s|s
            --> s : 0 ≤ vv (j / 100)
            exacts [min_le_of_left_le (by nlinarith only [s,a1]),min_le_of_right_le (by nlinarith only [s,a2])]
          unfold bb; /-> ⊢ ↑l * (↑l + 1) / 2 + min (rad j ^ 2 * vv (j / 100)) (rad (j + 1) ^ 2 * vv (j / 100)) - 18 * rad (j + 1) ≤ … -/ linarith only [this,m.2]
        refine (add_nonneg T (add_nonneg (mul_nonneg (sub_nonneg.2 b) (sq_nonneg (u x))) (mul_nonneg (sub_nonneg.2 a1) (show 0≤p x^2/2 by positivity)))).trans_eq ?_
        simp [sum_range_succ,cell,Fin.sum_univ_four,z,e,st]
        field_simp; ring
      --> this : E (rad j) + ((rad (j + 1) - rad j) * Q j (rad j) + (rad j - rad j) * Q (j + 1) (rad j)) / (rad (j + 1) - rad j) ≤ E (rad (j + 1)) + ((rad (j + 1) - rad (j + 1)) * Q j (rad (j + 1)) + (rad (j + 1) - rad j) * Q (j + 1) (rad (j + 1))) / (rad (j + 1) - rad j)
      simp only [sub_self,zero_mul,add_zero,zero_add,mul_div_cancel_left₀ _ w.ne'] at this
      --> this : E (rad j) + Q j (rad j) ≤ E (rad (j + 1)) + Q (j + 1) (rad (j + 1))
      exact (ih (by omega)).trans this
  have a := key n le_rfl
  --> a : 0 ≤ E (rad n) + Q n (rad n)
  have b := hn fun a => if a=0 then u (rad n) else if a=1 then I 0 (rad n) else if a=2 then I 1 (rad n) else I 2 (rad n)
  --> b : 0 ≤ ∑ i ∈ range 4, ∑ j ∈ range 4, (if i = 0 then u (rad n) else if i = 1 then I 0 (rad n) else if i = 2 then I 1 (rad n) else I 2 (rad n)) * (fun a b => ↑(if a = b ∧ 0 < a then 1 else 0) - st l n a b) i j * if j = 0 then u (rad n) else if j = 1 then I 0 (rad n) else if j = 2 then I 1 (rad n) else I 2 (rad n)
  change 0≤E (rad n)+∑ k,I k (rad n)^2
  simp [Q,z,Fin.sum_univ_four,sum_range_succ] at a b
  rw [Fin.sum_univ_three]; /-> ⊢ 0 ≤ E (rad n) + (I 0 (rad n) ^ 2 + I 1 (rad n) ^ 2 + I 2 (rad n) ^ 2) -/ linarith only [a,b]
end Ar
end
end
section
open MeasureTheory Real Numerics
set_option maxHeartbeats 600000
set_option maxRecDepth 10000
noncomputable section
namespace Ar
open Finset Matrix
inductive GS : (Space → ℝ) → Prop
  | g {s} (h : 0<s) (a) : GS (G s a)
  | sum {n} (c : Fin n → ℝ) {f : Fin n → Space → ℝ} (h : ∀ i,GS (f i)) : GS fun x => ∑ i,c i*f i x
lemma GS.mul {f g} (h : GS f) (k : GS g) : GS fun x => f x*g x := by
  induction h with
  --> n✝ : ℕ;  c : Fin n✝ → ℝ;  f✝ : Fin n✝ → Space → ℝ;  h✝ : ∀ (i : Fin n✝), GS (f✝ i)
  --> ih : ∀ (i : Fin n✝), GS fun x => f✝ i x * g x  ⊢ GS fun x => (fun x => ∑ i, c i * f✝ i x) x * g x
  | sum c _ ih => simpa only [sum_mul,mul_assoc] using GS.sum c ih
  --> s : ℝ;  h : 0 < s;  a : Space  ⊢ GS fun x => G s a x * g x
  | @g s h a => induction k with
    --> n✝ : ℕ;  c : Fin n✝ → ℝ;  f✝ : Fin n✝ → Space → ℝ;  h✝ : ∀ (i : Fin n✝), GS (f✝ i)
    --> ih : ∀ (i : Fin n✝), GS fun x => G s a x * f✝ i x
    --> ⊢ GS fun x => G s a x * (fun x => ∑ i, c i * f✝ i x) x
    | sum c _ ih => simpa only [mul_sum,mul_left_comm] using GS.sum c ih
    --> t : ℝ;  k : 0 < t;  b : Space  ⊢ GS fun x => G s a x * G t b x
    | @g t k b => simpa only [Gm h k,Fin.sum_univ_one] using GS.sum (n:=1) (fun _ => ga (s+t) (‖a-b‖^2)) fun _ => .g (s:=s*t/(s+t)) (by positivity) (mid s t a b)
lemma GS.d {f} (h : GS f) : ContDiff ℝ (⊤:ℕ∞) f := by
  induction h with
  --> n✝ : ℕ;  c : Fin n✝ → ℝ;  f✝ : Fin n✝ → Space → ℝ;  h✝ : ∀ (i : Fin n✝), GS (f✝ i)
  --> ih : ∀ (i : Fin n✝), ContDiff ℝ (↑⊤) (f✝ i)  ⊢ ContDiff ℝ ↑⊤ fun x => ∑ i, c i * f✝ i x
  | sum c _ ih => fun_prop
  --> s✝ : ℝ;  h : 0 < s✝;  a : Space  ⊢ ContDiff ℝ (↑⊤) (G s✝ a)
  | g h a => unfold G ga; simp only [nsq]; /-> ⊢ ContDiff ℝ ↑⊤ fun x => rexp ((-∑ x_1, (x - a).ofLp x_1 ^ 2) / s✝) / √(π * s✝) ^ 3 -/ fun_prop
lemma GUi {s} (h : 0<s) (a) : HI volume (fun x => G s a x*U x) (18*∑ A,ph s (‖a-X A‖^2)) :=
  ((HI.S fun A => GC h a (X A)).mul 18).c (fun x => by rw [← Finset.mul_sum,U]; ring) rfl
lemma GS.i {f} (h : GS f) : Integrable fun x => f x*U x := by
  induction h with
  --> n✝ : ℕ;  c : Fin n✝ → ℝ;  f✝ : Fin n✝ → Space → ℝ;  h✝ : ∀ (i : Fin n✝), GS (f✝ i)
  --> ih : ∀ (i : Fin n✝), Integrable (fun x => f✝ i x * U x) volume
  --> ⊢ Integrable (fun x => (fun x => ∑ i, c i * f✝ i x) x * U x) volume
  | sum c _ ih => simpa only [Finset.sum_mul,mul_assoc] using (HI.S fun i => (HI.of (ih i)).mul (c i)).i
  --> s✝ : ℝ;  h : 0 < s✝;  a : Space  ⊢ Integrable (fun x => G s✝ a x * U x) volume
  | g h a => exact (GUi h a).i
lemma Cos {ι κ} [Fintype ι] [Fintype κ] {f : ι → Space → ℝ} {g : κ → Space → ℝ} {v : ι → κ → ℝ} (c : ι → ℝ) (d : κ → ℝ) (h : ∀ i j,Co (f i) (g j) (v i j)) : Co (fun x => ∑ i,c i*f i x) (fun x => ∑ j,d j*g j x) (∑ i,∑ j,c i*d j*v i j) :=
  (HI.S fun i => .S fun j => (h i j).mul (c i*d j)).c (fun x => by simp only [sum_mul_sum]; simp only [Finset.sum_mul]; sc; ring) rfl
def CC (f g : Space → ℝ) := ∫ p:Space×Space,f p.1*g p.2*(1/‖p.1-p.2‖)
lemma GS.co {f g} (h : GS f) (k : GS g) : Co f g (CC f g) := by
  induction h with
  --> n✝ : ℕ;  c : Fin n✝ → ℝ;  f✝ : Fin n✝ → Space → ℝ;  h✝ : ∀ (i : Fin n✝), GS (f✝ i)
  --> ih : ∀ (i : Fin n✝), Co (f✝ i) g (CC (f✝ i) g)
  --> ⊢ Co (fun x => ∑ i, c i * f✝ i x) g (CC (fun x => ∑ i, c i * f✝ i x) g)
  | sum c _ ih => exact .of (by simpa using (Cos c (fun _:Unit => 1) fun i _ => ih i).i)
  --> s✝ : ℝ;  h : 0 < s✝;  a : Space  ⊢ Co (G s✝ a) g (CC (G s✝ a) g)
  | g h a => induction k with
    --> n✝ : ℕ;  c : Fin n✝ → ℝ;  f✝ : Fin n✝ → Space → ℝ;  h✝ : ∀ (i : Fin n✝), GS (f✝ i)
    --> ih : ∀ (i : Fin n✝), Co (G s✝ a) (f✝ i) (CC (G s✝ a) (f✝ i))
    --> ⊢ Co (G s✝ a) (fun x => ∑ i, c i * f✝ i x) (CC (G s✝ a) fun x => ∑ i, c i * f✝ i x)
    | sum c _ ih => exact .of (by simpa using (Cos (fun _:Unit => 1) c fun _ i => ih i).i)
    --> h : 0 < s✝¹;  k : 0 < s✝;  b : Space  ⊢ Co (G s✝¹ a) (G s✝ b) (CC (G s✝¹ a) (G s✝ b))
    | g k b => exact .of (GCG h k a b).i
lemma CCs (f g) : CC f g=CC g f := by
  unfold CC; rw [Measure.volume_eq_prod,← integral_prod_swap]; /-> ⊢ ∫ (z : Space × Space), f z.swap.1 * g z.swap.2 * (1 / ‖z.swap.1 - z.swap.2‖) ∂volume.prod volume = ∫ (p : Space × Space), g p.1 * f p.2 * (1 / ‖p.1 - p.2‖) ∂volume.prod volume -/ simp [norm_sub_rev,mul_comm]
lemma bil {n} {f g : Fin n → Space → ℝ} {w : Space → ℝ} {v : Fin n → Fin n → ℝ} (c d : Fin n → ℝ) (h : ∀ i j,HI volume (fun x => f i x*g j x*w x) (v i j)) : HI volume (fun x => (∑ i,c i*f i x)*(∑ j,d j*g j x)*w x) (∑ i,∑ j,c i*d j*v i j) :=
  (HI.S fun i => .S fun j => (h i j).mul (c i*d j)).c (fun x => by simp only [sum_mul_sum]; simp only [Finset.sum_mul]; sc; ring) rfl
def Ho (f g : Space → ℝ) (v : ℝ) := ∃ (t : Fin 3 → ℝ) (u : ℝ),(∀ k,HI volume (fun x => D k f x*D k g x*(1/2)) (t k)) ∧ HI volume (fun x => f x*g x*U x) u ∧ v=∑ k,t k-u
lemma Hos {n} {f g : Fin n → Space → ℝ} {v : Fin n → Fin n → ℝ} (c d : Fin n → ℝ) (F : ∀ i,GS (f i)) (K : ∀ i,GS (g i)) (h : ∀ i j,Ho (f i) (g j) (v i j)) : Ho (fun x => ∑ i,c i*f i x) (fun x => ∑ j,d j*g j x) (∑ i,∑ j,c i*d j*v i j) := by
  choose t u a b e using h
  --> t : Fin n → Fin n → Fin 3 → ℝ;  u : Fin n → Fin n → ℝ
  --> a : ∀ (i j : Fin n) (k : Fin 3), HI volume (fun x => D k (f i) x * D k (g j) x * (1 / 2)) (t i j k)
  --> b : ∀ (i j : Fin n), HI volume (fun x => f i x * g j x * U x) (u i j)
  --> e : ∀ (i j : Fin n), v i j = ∑ k, t i j k - u i j
  refine ⟨fun k => ∑ i,∑ j,c i*d j*t i j k,_,fun k => ?_,bil c d b,?_⟩
  --> k : Fin 3
  --> ⊢ HI volume (fun x => D k (fun x => ∑ i, c i * f i x) x * D k (fun x => ∑ j, d j * g j x) x * (1 / 2)) ((fun k => ∑ i, ∑ j, c i * d j * t i j k) k)
  · simp only [Dsum c f fun i => (F i).d,Dsum d g fun i => (K i).d]; /-> ⊢ HI volume (fun x => ((∑ a, c a * D k (f a) x) * ∑ a, d a * D k (g a) x) * (1 / 2)) (∑ i, ∑ j, c i * d j * t i j k) -/ exact bil c d fun i j => a i j k
  --> ⊢ ∑ i, ∑ j, c i * d j * v i j = ∑ k, (fun k => ∑ i, ∑ j, c i * d j * t i j k) k - ∑ i, ∑ j, c i * d j * u i j
  · simp only [e,Fin.sum_univ_three,mul_add,mul_sub,sum_add_distrib,sum_sub_distrib]
lemma DG (s a k x) : D k (G s a) x= -2/s*(x k-a k)*G s a x := by
  have := (((((hasFDerivAt_id (𝕜:=ℝ) x).sub_const a).norm_sq.neg.mul_const s⁻¹).exp).mul_const (√(π*s)^3)⁻¹).fderiv
  --> this : fderiv ℝ (fun y => rexp ((-fun x => ‖id x - a‖ ^ 2) y * s⁻¹) * (√(π * s) ^ 3)⁻¹) x = (√(π * s) ^ 3)⁻¹ • rexp ((-fun x => ‖id x - a‖ ^ 2) x * s⁻¹) • s⁻¹ • -(2 • (innerSL ℝ) (id x - a) ∘SL ContinuousLinearMap.id ℝ Space)
  unfold D G ga; simp only [div_eq_mul_inv]; erw [this]; simp [EuclideanSpace.inner_single_right]; /-> ⊢ (√(π * s) ^ 3)⁻¹ * (rexp (-(‖x - a‖ ^ 2 * s⁻¹)) * (s⁻¹ * (2 * (x.ofLp k - a.ofLp k)))) = 2 * s⁻¹ * (x.ofLp k - a.ofLp k) * (rexp (-(‖x - a‖ ^ 2 * s⁻¹)) * (√(π * s) ^ 3)⁻¹) -/ ring
lemma mom {s} (h : 0<s) (a : Space) (k) (u v : ℝ) : HI volume (fun x => (x k-u)*(x k-v)*G s a x) (s/2+(a k-u)*(a k-v)) := …  -- left out, as it's proved elsewhere
lemma HoG {s t} (h : 0<s) (l : 0<t) (a b) : Ho (G s a) (G t b) (ga (s+t) (‖a-b‖^2)*(3/(s+t)-2*‖a-b‖^2/(s+t)^2-18*∑ A,ph (s*t/(s+t)) (‖mid s t a b-X A‖^2))) := by
  have p : 0<s*t/(s+t) := by positivity
  refine ⟨_,_,fun k => ((mom p (mid s t a b) k (a k) (b k)).mul (2/s/t*ga (s+t) (‖a-b‖^2))).c (fun x => ?_) rfl,((GUi p (mid s t a b)).mul (ga (s+t) (‖a-b‖^2))).c (fun x => ?_) rfl,?_⟩
  --> k : Fin 3;  x : Space
  --> ⊢ 2 / s / t * ga (s + t) (‖a - b‖ ^ 2) * ((x.ofLp k - a.ofLp k) * (x.ofLp k - b.ofLp k) * G (s * t / (s + t)) (mid s t a b) x) = D k (G s a) x * D k (G t b) x * (1 / 2)
  · rw [DG,DG]; /-> ⊢ … = -2 / s * (x.ofLp k - a.ofLp k) * G s a x * (-2 / t * (x.ofLp k - b.ofLp k) * G t b x) * (1 / 2) -/ linear_combination -2/s/t*(x k-a k)*(x k-b k)*Gm h l a b x
  --> x : Space
  --> ⊢ ga (s + t) (‖a - b‖ ^ 2) * (G (s * t / (s + t)) (mid s t a b) x * U x) = G s a x * G t b x * U x
  · rw [Gm h l]; /-> ⊢ … = ga (s + t) (‖a - b‖ ^ 2) * G (s * t / (s + t)) (mid s t a b) x * U x -/ ring
  --> ⊢ ga (s + t) (‖a - b‖ ^ 2) * … = ∑ k, 2 / s / t * ga (s + t) (‖a - b‖ ^ 2) * (s * t / (s + t) / 2 + ((mid s t a b).ofLp k - a.ofLp k) * ((mid s t a b).ofLp k - b.ofLp k)) - ga (s + t) (‖a - b‖ ^ 2) * (18 * ∑ A, ph (s * t / (s + t)) (‖mid s t a b - X A‖ ^ 2))
  · rw [mul_sub]; congr 1; generalize ga _ _=z; simp [nsq,Fin.sum_univ_three,mid]; field_simp; /-> z : ℝ  ⊢ (long) -/ ring
lemma pairle {n} (A : Matrix (Fin n) (Fin n) ℝ) {l} (h : ∀ x,A*ᵥx⬝ᵥA*ᵥx≤l*(x⬝ᵥx)) (x y) : 2*(A*ᵥx⬝ᵥA*ᵥx)*(A*ᵥy⬝ᵥA*ᵥy)-(A*ᵥx⬝ᵥA*ᵥy)^2≤l^2*(2*(x⬝ᵥx)*(y⬝ᵥy)-(x⬝ᵥy)^2) := by
  by_cases z : x=0
  --> z : x = 0
  · simp [z]
  --> z : ¬x = 0
  have p (x:Fin n → ℝ) : 0≤x⬝ᵥx := sum_nonneg fun _ _ => mul_self_nonneg _
  have m (y) := mul_le_mul (h x) (h y) (p _) ((p _).trans (h x))
  --> m : ∀ (y : Fin n → ℝ), A *ᵥ x ⬝ᵥ A *ᵥ x * A *ᵥ y ⬝ᵥ A *ᵥ y ≤ l * x ⬝ᵥ x * (l * y ⬝ᵥ y)
  obtain ⟨t,e⟩ : ∃ t,x⬝ᵥy=t*(x⬝ᵥx) := ⟨_,(div_mul_cancel₀ _ (by simpa)).symm⟩
  have k := m (y-t•x)
  --> k : A *ᵥ x ⬝ᵥ A *ᵥ x * A *ᵥ (y - t • x) ⬝ᵥ A *ᵥ (y - t • x) ≤ l * x ⬝ᵥ x * (l * (y - t • x) ⬝ᵥ (y - t • x))
  simp only [mulVec_sub,mulVec_smul,sub_dotProduct,dotProduct_sub,smul_dotProduct,dotProduct_smul,smul_eq_mul,dotProduct_comm y x,dotProduct_comm (A*ᵥy) (A*ᵥx),e] at k ⊢
  --> k : A *ᵥ x ⬝ᵥ A *ᵥ x * (A *ᵥ y ⬝ᵥ A *ᵥ y - t * A *ᵥ x ⬝ᵥ A *ᵥ y - t * (A *ᵥ x ⬝ᵥ A *ᵥ y - t * A *ᵥ x ⬝ᵥ A *ᵥ x)) ≤ l * x ⬝ᵥ x * (l * (y ⬝ᵥ y - t * (t * x ⬝ᵥ x) - t * (t * x ⬝ᵥ x - t * x ⬝ᵥ x)))
  --> ⊢ … ≤ l ^ 2 * (2 * x ⬝ᵥ x * y ⬝ᵥ y - (t * x ⬝ᵥ x) ^ 2)
  nlinarith only [k,m y,sq_nonneg (A*ᵥx⬝ᵥA*ᵥy-t*(A*ᵥx⬝ᵥA*ᵥx))]
open MatrixOrder in
lemma orth {n} (S H : Matrix (Fin n) (Fin n) ℝ) {l} (l0 : 0<l) (s : S.IsHermitian) (h : ∀ x,x⬝ᵥx≤l*(x⬝ᵥS*ᵥx)) (k : ∀ x,x⬝ᵥH*ᵥx≤0) :
    ∃ A:Matrix (Fin n) (Fin n) ℝ,A*S*Aᵀ=1 ∧ (∀ x,A*ᵥx⬝ᵥA*ᵥx≤l*(x⬝ᵥx)) ∧ (A*H*Aᵀ).trace≤2*H.trace-(H*S).trace := by
  have p (x:Fin n → ℝ) : 0≤x⬝ᵥx := sum_nonneg fun _ _ => mul_self_nonneg _
  have P : S.PosDef := .of_dotProduct_mulVec_pos s fun x z => by
    --> x : Fin n → ℝ;  z : x ≠ 0  ⊢ 0 < star x ⬝ᵥ S *ᵥ x
    have : 0<x⬝ᵥx := (p x).lt_of_ne' (by simpa)
    simpa using (mul_pos_iff_of_pos_left l0).1 (this.trans_le (h x))
  obtain ⟨B,b⟩ := CStarAlgebra.nonneg_iff_eq_star_mul_self.1 P.posSemidef.nonneg
  --> B : Matrix (Fin n) (Fin n) ℝ;  b : S = star B * B
  change S=Bᵀ*B at b
  have u : IsUnit B.det := by have := P.det_pos; rw [b] at this; /-> this : 0 < (Bᵀ * B).det -/ simpa using this
  have a := nonsing_inv_mul B u; have c := mul_nonsing_inv B u
  --> a : B⁻¹ * B = 1;  c : B * B⁻¹ = 1
  generalize B⁻¹=A at a c
  --> A : Matrix (Fin n) (Fin n) ℝ;  a : A * B = 1;  c : B * A = 1
  have e : Aᵀ*Bᵀ=1 := by rw [← transpose_mul,c,transpose_one]
  refine ⟨Aᵀ,by rw [b,← mul_assoc,e]; simpa,fun x => ?_,?_⟩
  --> x : Fin n → ℝ  ⊢ Aᵀ *ᵥ x ⬝ᵥ Aᵀ *ᵥ x ≤ l * x ⬝ᵥ x
  · have u := h (A*ᵥ(Aᵀ*ᵥx))
    --> u : A *ᵥ Aᵀ *ᵥ x ⬝ᵥ A *ᵥ Aᵀ *ᵥ x ≤ l * A *ᵥ Aᵀ *ᵥ x ⬝ᵥ S *ᵥ A *ᵥ Aᵀ *ᵥ x
    rw [b,← mulVec_mulVec _ Bᵀ B,dotProduct_mulVec _ Bᵀ,vecMul_transpose,mulVec_mulVec _ B A,c,one_mulVec] at u
    --> u : A *ᵥ Aᵀ *ᵥ x ⬝ᵥ A *ᵥ Aᵀ *ᵥ x ≤ l * Aᵀ *ᵥ x ⬝ᵥ Aᵀ *ᵥ x
    have w : x⬝ᵥA*ᵥ(Aᵀ*ᵥx)=Aᵀ*ᵥx⬝ᵥAᵀ*ᵥx := by rw [dotProduct_mulVec,mulVec_transpose]
    have v := p (A*ᵥ(Aᵀ*ᵥx)-l•x)
    --> v : 0 ≤ (A *ᵥ Aᵀ *ᵥ x - l • x) ⬝ᵥ (A *ᵥ Aᵀ *ᵥ x - l • x)
    simp only [sub_dotProduct,dotProduct_sub,smul_dotProduct,dotProduct_smul,smul_eq_mul,dotProduct_comm (A*ᵥ_) x,w] at v
    --> v : 0 ≤ A *ᵥ Aᵀ *ᵥ x ⬝ᵥ A *ᵥ Aᵀ *ᵥ x - l * Aᵀ *ᵥ x ⬝ᵥ Aᵀ *ᵥ x - l * (Aᵀ *ᵥ x ⬝ᵥ Aᵀ *ᵥ x - l * x ⬝ᵥ x)
    apply le_of_mul_le_mul_left _ l0; /-> ⊢ l * Aᵀ *ᵥ x ⬝ᵥ Aᵀ *ᵥ x ≤ l * (l * x ⬝ᵥ x) -/ linarith only [u,v]
  --> ⊢ (Aᵀ * H * Aᵀᵀ).trace ≤ 2 * H.trace - (H * S).trace
  have t (C:Matrix (Fin n) (Fin n) ℝ) : (C*H*Cᵀ).trace≤0 := by rw [mul_assoc]; /-> ⊢ (C * (H * Cᵀ)).trace ≤ 0 -/ exact sum_nonpos fun i _ => k (C i)
  have t := t (Aᵀ-B)
  --> t : ((Aᵀ - B) * H * (Aᵀ - B)ᵀ).trace ≤ 0
  have e' : Bᵀ*Aᵀ=1 := by rw [← transpose_mul,a,transpose_one]
  rw [trace_mul_cycle] at t ⊢
  --> t : ((Aᵀ - B)ᵀ * (Aᵀ - B) * H).trace ≤ 0  ⊢ (Aᵀᵀ * Aᵀ * H).trace ≤ 2 * H.trace - (H * S).trace
  simp only [transpose_sub,transpose_transpose,sub_mul,mul_sub,a,e',← b,one_mul,trace_sub] at t ⊢
  --> t : (A * Aᵀ * H).trace - H.trace - (H.trace - (S * H).trace) ≤ 0
  --> ⊢ (A * Aᵀ * H).trace ≤ 2 * H.trace - (H * S).trace
  linarith [trace_mul_comm H S]
def EE {n} (f : Fin n → Space → ℝ) (a b c d) := CC (fun x => f a x*f b x) fun x => f c x*f d x
def E2 {n} (f : Fin n → Space → ℝ) := 2*∑ a,∑ b,EE f a a b b-∑ a,∑ b,EE f a b a b
lemma E2i {n} {f : Fin n → Space → ℝ} (h : ∀ a,GS (f a)) : HI volume (fun p:Space×Space => (2*((f · p.1)⬝ᵥ(f · p.1))*((f · p.2)⬝ᵥ(f · p.2))-((f · p.1)⬝ᵥ(f · p.2))^2)*(1/‖p.1-p.2‖)) (E2 f) := by
  have k (a b c d) := ((h a).mul (h b)).co ((h c).mul (h d))
  --> k : ∀ (a b c d : Fin n), Co (fun x => f a x * f b x) (fun x => f c x * f d x) (CC (fun x => f a x * f b x) fun x => f c x * f d x)
  refine (((HI.S fun a => .S fun b => k a a b b).mul 2).sub (.S fun a => .S fun b => k a b a b)).c (fun p => ?_) rfl
  --> p : Space × Space
  --> ⊢ 2 * ∑ i, ∑ i_1, (fun x => f i x * f i x) p.1 * (fun x => f i_1 x * f i_1 x) p.2 * (1 / ‖p.1 - p.2‖) - ∑ i, ∑ i_1, (fun x => f i x * f i_1 x) p.1 * (fun x => f i x * f i_1 x) p.2 * (1 / ‖p.1 - p.2‖) = …
  rw [mul_assoc 2,sub_mul]; simp only [dotProduct,sq,sum_mul_sum]; simp only [Finset.mul_sum,Finset.sum_mul]; /-> ⊢ ∑ x, ∑ i, 2 * (f x p.1 * f x p.1 * (f i p.2 * f i p.2) * (1 / ‖p.1 - p.2‖)) - ∑ x, ∑ x_1, f x p.1 * f x_1 p.1 * (f x p.2 * f x_1 p.2) * (1 / ‖p.1 - p.2‖) = ∑ x, ∑ i, 2 * (f x p.1 * f x p.1 * (f i p.2 * f i p.2)) * (1 / ‖p.1 - p.2‖) - ∑ x, ∑ i, f x p.1 * f x p.2 * (f i p.1 * f i p.2) * (1 / ‖p.1 - p.2‖) -/ congr 1 <;> sc <;> ring
abbrev Mol := molecule 234 117 nuclei
lemma rhf (f : Fin 117 → Space → ℝ) (g : ∀ a,GS (f a)) (o : ∀ a b,HI volume (fun x => f a x*f b x) (if a=b then 1 else 0)) (H : Fin 117 → Fin 117 → ℝ) (h : ∀ a b,Ho (f a) (f b) (H a b)) {b} (l : 2*∑ a,H a a+E2 f+nuclearRepulsion nuclei<b) : ∃ ψ,Mol.IsState ψ ∧ Mol.energy ψ<b := by
  choose t u ht hu e using h
  --> t : Fin 117 → Fin 117 → Fin 3 → ℝ;  u : Fin 117 → Fin 117 → ℝ
  --> ht : ∀ (a b : Fin 117) (k : Fin 3), HI volume (fun x => D k (f a) x * D k (f b) x * (1 / 2)) (t a b k)
  --> hu : ∀ (a b : Fin 117), HI volume (fun x => f a x * f b x * U x) (u a b)
  --> e : ∀ (a b : Fin 117), H a b = ∑ k, t a b k - u a b
  let m (i:Fin 234) : Fin 117 := ⟨i%117,by omega⟩
  let s (i:Fin 234) := i.1<117
  let φ (i) := f (m i)
  have dbl (F : Fin 117 → Prop → ℝ) : ∑ i,F (m i) (s i)=∑ a,(F a True+F a False) := by
    rw [sum_add_distrib]; refine (Fin.sum_univ_add (a:=117) (b:=117) _).trans ?_
    --> ⊢ ∑ i, F (m (Fin.castAdd 117 i)) (s (Fin.castAdd 117 i)) + ∑ i, F (m (Fin.natAdd 117 i)) (s (Fin.natAdd 117 i)) = ∑ x, F x True + ∑ x, F x False
    simp [m,s,Nat.mod_eq_of_lt]
  have O (a b) (h : s a ↔ s b) : HI volume (fun x => φ a x*φ b x) (if a=b then 1 else 0) := (o _ _).c (fun _ => rfl) (if_congr (by simp only [m,s,Fin.ext_iff] at h ⊢; omega) rfl rfl)
  have d (a) : ContDiff ℝ (⊤:ℕ∞) (φ a) := (g _).d
  have n := SC0 s φ O (fun a b => (o _ _).i) 0
  --> n : HI volume (fun x => sl s φ x ^ 2) (cg s)
  have K (k) := SC1' s φ O (fun a => D k (φ a)) (fun _ => 1/2) fun a b => (ht _ _ k).i
  --> K : ∀ (k : Fin 3), HI volume (fun x => ∑ i, sl1 s φ (fun a => D k (φ a)) i x ^ 2 * (1 / 2)) (cg s * ∑ a, ∫ (x : Space), D k (φ a) x * D k (φ a) x * (1 / 2))
  have V := SC1' s φ O φ U fun a b => (hu _ _).i
  --> V : HI volume (fun x => ∑ i, sl1 s φ φ i x ^ 2 * U (x i)) (cg s * ∑ a, ∫ (x : Space), φ a x * φ a x * U x)
  have W := SC2' s φ O (fun a b c d => EE f (m a) (m b) (m c) (m d)) fun a b c d => ((g _).mul (g _)).co ((g _).mul (g _))
  --> W : HI volume (fun x => ∑ i, ∑ j, 1 / ‖x i - x j‖ * sl s φ x ^ 2) (cg s * ∑ a, ∑ b, (EE f (m a) (m a) (m b) (m b) - if s a ↔ s b then EE f (m a) (m b) (m b) (m a) else 0))
  have W := W.c (b:=cg s*(2*E2 f)) (fun _ => rfl) (by
    --> ⊢ cg s * ∑ a, ∑ b, (EE f (m a) (m a) (m b) (m b) - if s a ↔ s b then EE f (m a) (m b) (m b) (m a) else 0) = cg s * (2 * E2 f)
    classical
    refine congrArg (cg s*·) ?_
    --> ⊢ ∑ a, ∑ b, (EE f (m a) (m a) (m b) (m b) - if s a ↔ s b then EE f (m a) (m b) (m b) (m a) else 0) = 2 * E2 f
    let F (a) (p:Prop) (b) (q:Prop) := EE f a a b b-if (p ↔ q) then EE f a b a b else 0
    trans ∑ a,∑ b,F (m a) (s a) (m b) (s b)
    --> ⊢ … = ∑ a, ∑ b, F (m a) (s a) (m b) (s b)
    · sc; /-> x✝³ : Fin 234;  x✝² : x✝³ ∈ univ;  x✝¹ : Fin 234;  x✝ : x✝¹ ∈ univ  ⊢ (EE f (m x✝³) (m x✝³) (m x✝¹) (m x✝¹) - if s x✝³ ↔ s x✝¹ then EE f (m x✝³) (m x✝¹) (m x✝¹) (m x✝³) else 0) = F (m x✝³) (s x✝³) (m x✝¹) (s x✝¹) -/ simp only [F,EE,mul_comm]
    --> ⊢ ∑ a, ∑ b, F (m a) (s a) (m b) (s b) = 2 * E2 f
    simp only [dbl (F _ _)]; rw [dbl fun a p => ∑ b,(F a p b True+F a p b False)]
    --> ⊢ ∑ a, (∑ b, (F a True b True + F a True b False) + ∑ b, (F a False b True + F a False b False)) = 2 * E2 f
    simp [F,E2,sum_add_distrib]; /-> ⊢ ∑ x, ∑ x_1, EE f x x x_1 x_1 - ∑ x, ∑ x_1, EE f x x_1 x x_1 + ∑ x, ∑ x_1, EE f x x x_1 x_1 + (∑ x, ∑ x_1, EE f x x x_1 x_1 + (∑ x, ∑ x_1, EE f x x x_1 x_1 - ∑ x, ∑ x_1, EE f x x_1 x x_1)) = 2 * (2 * ∑ x, ∑ x_1, EE f x x x_1 x_1 - ∑ a, ∑ b, EE f a b a b) -/ ring)
  --> W : HI volume (fun x => ∑ i, ∑ j, 1 / ‖x i - x j‖ * sl s φ x ^ 2) (cg s * (2 * E2 f))
  refine cutoff 117 (sl s φ) (sld s φ d) (fun i j a b x => slP s φ a b x) (cg0 s) n (fun i k => ?_) (((((HI.S K).sub V).add (W.mul (1/2))).add (n.mul (nuclearRepulsion nuclei))).c (fun x => ?_) ?_) l
  --> i : Fin 234;  k : Fin 3  ⊢ Integrable (fun x => DD i k (sl s φ) x ^ 2) volume
  · exact (((SC1 s φ O (fun a => D k (φ a)) (fun _ => 1/2) (fun a b => (ht _ _ k).i) i).mul 2).c (fun x => by rw [slD s φ d]; ring) rfl).i
  --> x : Cf 234
  --> ⊢ ∑ i, ∑ i_1, sl1 s φ (fun a => D i (φ a)) i_1 x ^ 2 * (1 / 2) - ∑ i, sl1 s φ φ i x ^ 2 * U (x i) + 1 / 2 * ∑ i, ∑ j, 1 / ‖x i - x j‖ * sl s φ x ^ 2 + nuclearRepulsion nuclei * sl s φ x ^ 2 = ∑ i, ∑ k, DD i k (sl s φ) x ^ 2 / 2 + (molecule 234 117 nuclei).potential x * sl s φ x ^ 2
  · rw [sum_comm]; simp only [molecule,coul,← sle,slD s φ d,← Finset.sum_mul,← Finset.mul_sum,← sum_div]; /-> ⊢ (∑ i, ∑ i_1, sl1 s φ (fun a => D i_1 (φ a)) i x ^ 2) * (1 / 2) - sl s φ x ^ 2 * ∑ i, U (x i) + 1 / 2 * ((∑ i, ∑ i_1, 1 / ‖x i - x i_1‖) * sl s φ x ^ 2) + … = (∑ i, ∑ i_1, sl1 s φ (fun a => D i_1 (φ a)) i x ^ 2) / 2 + ((∑ i, ∑ j, 1 / ‖x i - x j‖) / 2 - ∑ i, U (x i) + nuclearRepulsion nuclei) * sl s φ x ^ 2 -/ ring
  --> ⊢ ((∑ i, cg s * ∑ a, ∫ (x : Space), D i (φ a) x * D i (φ a) x * (1 / 2)) - cg s * ∑ a, ∫ (x : Space), φ a x * φ a x * U x) + 1 / 2 * (cg s * (2 * E2 f)) + nuclearRepulsion nuclei * cg s = cg s * (2 * ∑ a, H a a + E2 f + nuclearRepulsion nuclei)
  · simp only [φ,(ht _ _ _).e,(hu _ _).e,dbl fun a _ => u a a,fun k => dbl fun a _ => t a a k,e,Fin.sum_univ_three,sum_add_distrib,sum_sub_distrib]; /-> ⊢ cg s * (∑ x, t x x 0 + ∑ x, t x x 0) + cg s * (∑ x, t x x 1 + ∑ x, t x x 1) + cg s * (∑ x, t x x 2 + ∑ x, t x x 2) - cg s * (∑ x, u x x + ∑ x, u x x) + 1 / 2 * (cg s * (2 * E2 f)) + nuclearRepulsion nuclei * cg s = cg s * (2 * (∑ x, t x x 0 + ∑ x, t x x 1 + ∑ x, t x x 2 - ∑ x, u x x) + E2 f + nuclearRepulsion nuclei) -/ ring
lemma nonorth (f : Fin 117 → Space → ℝ) (g : ∀ a,GS (f a)) (S H : Matrix (Fin 117) (Fin 117) ℝ) (o : ∀ a b,HI volume (fun x => f a x*f b x*1) (S a b)) (h : ∀ a b,Ho (f a) (f b) (H a b)) {l b} (l0 : 0<l) (p : ∀ x,x⬝ᵥx≤l*(x⬝ᵥS*ᵥx)) (k : ∀ x,x⬝ᵥH*ᵥx≤0)
    (z : 2*(2*∑ a,H a a-∑ a,∑ b,S a b*H a b)+l^2*E2 f+nuclearRepulsion nuclei<b) : ∃ ψ,Mol.IsState ψ ∧ Mol.energy ψ<b := by
  have s (a b) : S a b=S b a := by rw [← (o a b).e,← (o b a).e]; /-> ⊢ ∫ (x : Space), f a x * f b x * 1 = ∫ (x : Space), f b x * f a x * 1 -/ simp only [mul_comm]
  obtain ⟨A,u,v,w⟩ := orth S H l0 (by ext a b; exact s b a) p k
  --> A : Matrix (Fin 117) (Fin 117) ℝ;  u : A * S * Aᵀ = 1
  --> v : ∀ (x : Fin 117 → ℝ), A *ᵥ x ⬝ᵥ A *ᵥ x ≤ l * x ⬝ᵥ x
  --> w : (A * H * Aᵀ).trace ≤ 2 * H.trace - (H * S).trace
  have e (M:Matrix (Fin 117) (Fin 117) ℝ) (a b) : ∑ i,∑ j,A a i*A b j*M i j=(A*M*Aᵀ) a b := by rw [sum_comm]; simp only [Matrix.mul_apply,Finset.sum_mul,transpose_apply]; sc; /-> x✝² : x✝³ ∈ univ;  x✝ : x✝¹ ∈ univ  ⊢ A a x✝¹ * A b x✝³ * M x✝¹ x✝³ = A a x✝¹ * M x✝¹ x✝³ * A b x✝³ -/ ring
  have G (a) := GS.sum (A a) g
  --> G : ∀ (a : Fin 117), GS fun x => ∑ i, A a i * f i x
  refine rhf _ G (fun a b => (bil (A a) (A b) o).c (fun _ => mul_one _) (by rw [e,u,Matrix.one_apply])) _ (fun a b => Hos (A a) (A b) g g h) ?_
  --> ⊢ (2 * ∑ a, ∑ i, ∑ j, A a i * A a j * H i j + E2 fun a x => ∑ i, A a i * f i x) + nuclearRepulsion nuclei < b
  have := (E2i G).le ((E2i g).mul (l^2)) (.of_forall fun p => by rw [← mul_assoc]; exact mul_le_mul_of_nonneg_right (pairle A v (f · p.1) (f · p.2)) (by positivity))
  --> this : (E2 fun a x => ∑ i, A a i * f i x) ≤ l ^ 2 * E2 f
  have t : (H*S).trace=∑ a,∑ b,S a b*H a b := by simp only [trace,diag_apply,Matrix.mul_apply]; sc; /-> x✝³ : Fin 117;  x✝² : x✝³ ∈ univ;  x✝¹ : Fin 117;  x✝ : x✝¹ ∈ univ  ⊢ H x✝³ x✝¹ * S x✝¹ x✝³ = S x✝³ x✝¹ * H x✝³ x✝¹ -/ rw [s,mul_comm]
  rw [t] at w; simp only [trace,diag_apply] at w; simp only [e]; /-> w : ∑ i, (A * H * Aᵀ) i i ≤ 2 * ∑ i, H i i - ∑ a, ∑ b, S a b * H a b  ⊢ (2 * ∑ x, (A * H * Aᵀ) x x + E2 fun a x => ∑ i, A a i * f i x) + nuclearRepulsion nuclei < b -/ linarith only [w,z,this]
lemma phpsd {ι} [Fintype ι] (c s : ι → ℝ) (x : ι → Space) (h : ∀ i,0<s i) : 0≤∑ a,∑ b,c a*c b*ph (s a+s b) (‖x a-x b‖^2) := …  -- left out, as it's proved elsewhere
def ce (A g i : ℕ) : Space := WithLp.toLp 2 fun k => cen A g i k
def pri (A g i : ℕ) := G (wd g i) (ce A g i)
def orb (A o : ℕ) (x) := ∑ i:Fin 18,co o i*pri A (grp o) i x
def UB := 2*∑ a∈range 117,∑ b∈range 117,(((if a=b then 2 else 0:ℕ):ℝ)-SS a b)*HH a b+lam^2*(2*∑ A∈range 13,∑ B∈range (A+1),two A B*JJ A B-∑ A∈range 13,∑ a∈range 9,∑ b∈range (a+1),two a b*KK A a b)
lemma er0 (w : ∀ g<4,∀ i<18,0<wd g i) (A) {g h u v} (a:g<4) (b:h<4) (c:u<4) (d:v<4) (i j m n:Fin 18) : eri A A g h u v i j m n=eri 0 0 g h u v i j m n := by
  have p (A) {g h} (a:g<4) (b:h<4) (i j:Fin 18) (k) : pc A A g h i j k=nuc A k+(wd h j*off g i k+wd g i*off h j k)/(wd g i+wd h j) := by
    have := w _ a i i.2; have := w _ b j j.2; unfold pc cen; field_simp; /-> this✝ : 0 < wd g ↑i;  this : 0 < wd h ↑j  ⊢ wd h ↑j * (nuc A k + off g (↑i) k) + wd g ↑i * (nuc A k + off h (↑j) k) = (wd g ↑i + wd h ↑j) * nuc A k + … -/ ring
  simp only [eri,p _ a b,p _ c d,ov,dd,cen,add_sub_add_left_eq_sub]
lemma UBe (w : ∀ g<4,∀ i<18,0<wd g i) (gr : ∀ o<9,grp o<4) : (∀ A B,(if A=B then j0 else JJ A B)=JJ A B) ∧ ∑ A∈range 13,∑ a∈range 9,∑ b∈range (a+1),two a b*k0 a b=∑ A∈range 13,∑ a∈range 9,∑ b∈range (a+1),two a b*KK A a b := by
  constructor
  --> ⊢ ∀ (A B : ℕ), (if A = B then j0 else JJ A B) = JJ A B
  · intro A B; split_ifs with e; swap; /-> A B : ℕ;  e : ¬A = B  ⊢ JJ A B = JJ A B -/ rfl
    --> A B : ℕ;  e : A = B  ⊢ j0 = JJ A B
    subst e; /-> ⊢ j0 = JJ A A -/ simp only [j0,JJ,sum_range,er0 w A (Fin.is_lt _) (Fin.is_lt _) (Fin.is_lt _) (Fin.is_lt _)]
  --> ⊢ ∑ A ∈ range 13, ∑ a ∈ range 9, ∑ b ∈ range (a + 1), two a b * k0 a b = ∑ A ∈ range 13, ∑ a ∈ range 9, ∑ b ∈ range (a + 1), two a b * KK A a b
  refine sum_congr rfl fun A _ => sum_congr rfl fun a u => sum_congr rfl fun b v => ?_
  --> A : ℕ;  x✝ : A ∈ range 13;  a : ℕ;  u : a ∈ range 9;  b : ℕ;  v : b ∈ range (a + 1)
  --> ⊢ two a b * k0 a b = two a b * KK A a b
  rw [mem_range] at u v
  --> u : a < 9;  v : b < a + 1
  have v := gr b (by omega); have u := gr a u
  --> v : grp b < 4;  u : grp a < 4
  simp only [k0,KK,sum_range,er0 w A u v u v]
lemma upper (w : ∀ g<4,∀ i<18,0<wd g i) (gr : ∀ o<9,grp o<4) (l0 : 0<lam) (p : psd 117 fun a b => lam*SS a b-(if a=b then 1 else 0:ℕ)) (k : psd 117 fun a b => -HH a b) {b} (z : UB+nuclearRepulsion nuclei<b) : ∃ ψ,Mol.IsState ψ ∧ Mol.energy ψ<b := by
  have W (a:ℕ) (i:Fin 18) := w _ (gr (a%9) (by omega)) i i.2
  --> W : ∀ (a : ℕ) (i : Fin 18), 0 < wd (grp (a % 9)) ↑i
  have og (A) (o:Fin 9) : GS (orb A o) := .sum _ fun i => .g (w _ (gr _ o.2) _ i.2) _
  let f (a:Fin 117) := orb (a/9) (a%9)
  have er (A B) {g h u v} (a:g<4) (b:h<4) (c:u<4) (d:v<4) (i j m n:Fin 18) : Co (fun x => pri A g i x*pri A h j x) (fun x => pri B u m x*pri B v n x) (eri A B g h u v i j m n) := by
    have a := w _ a i i.2; have b := w _ b j j.2; have c := w _ c m m.2; have d := w _ d n n.2
    --> z : UB + nuclearRepulsion nuclei < b✝¹;  a : 0 < wd g ↑i;  b : 0 < wd h ↑j;  c : 0 < wd u ↑m
    --> d : 0 < wd v ↑n
    simp only [pri,Gm a b,Gm c d]
    --> ⊢ Co (fun x => ga (wd g ↑i + wd h ↑j) (‖ce A g ↑i - ce A h ↑j‖ ^ 2) * G (wd g ↑i * wd h ↑j / (wd g ↑i + wd h ↑j)) (mid (wd g ↑i) (wd h ↑j) (ce A g ↑i) (ce A h ↑j)) x) (fun x => ga (wd u ↑m + wd v ↑n) (‖ce B u ↑m - ce B v ↑n‖ ^ 2) * G (wd u ↑m * wd v ↑n / (wd u ↑m + wd v ↑n)) (mid (wd u ↑m) (wd v ↑n) (ce B u ↑m) (ce B v ↑n)) x) (eri A B g h u v ↑i ↑j ↑m ↑n)
    have q {f g v} (a b:ℝ) (h:Co f g v) : Co (fun x => a*f x) (fun x => b*g x) (a*b*v) := (h.mul _).c (fun _ => by ring) rfl
    refine (q _ _ (GCG (by positivity) (by positivity) _ _)).c (fun _ => rfl) ?_
    --> ⊢ … * … * ph (wd g ↑i * wd h ↑j / (wd g ↑i + wd h ↑j) + wd u ↑m * wd v ↑n / (wd u ↑m + wd v ↑n)) (‖mid (wd g ↑i) (wd h ↑j) (ce A g ↑i) (ce A h ↑j) - mid (wd u ↑m) (wd v ↑n) (ce B u ↑m) (ce B v ↑n)‖ ^ 2) = eri A B g h u v ↑i ↑j ↑m ↑n
    simp [eri,pfe,ov,dd,pw,pc,nsq,ce,mid,sum_range]
  let ρ (A x) := ∑ o:Fin 9,1*(orb A o x*orb A o x)
  have hJ (A B) : JJ A B=CC (ρ A) (ρ B) := by
    have e (A) : ρ A=fun x => ∑ t:Fin 4×Fin 18×Fin 18,dm t.1 t.2.1 t.2.2*(pri A t.1 t.2.1 x*pri A t.1 t.2.2 x) := by
      funext x; simp only [ρ,dm,sum_range,Finset.sum_mul]; rw [sum_comm]; refine sum_congr rfl fun o _ => ?_
      --> x : Space;  o : Fin 9;  x✝ : o ∈ univ
      --> ⊢ 1 * (orb A (↑o) x * orb A (↑o) x) = ∑ x_1, (if grp ↑o = ↑x_1.1 then co ↑o ↑x_1.2.1 * co ↑o ↑x_1.2.2 else 0) * (pri A (↑x_1.1) (↑x_1.2.1) x * pri A (↑x_1.1) (↑x_1.2.2) x)
      rw [Fintype.sum_prod_type,Fintype.sum_eq_single (⟨grp o,gr _ o.2⟩:Fin 4)]
      --> ⊢ 1 * (orb A (↑o) x * orb A (↑o) x) = ∑ y, (if grp ↑o = ↑(⟨grp ↑o, ⋯⟩, y).1 then co ↑o ↑(⟨grp ↑o, ⋯⟩, y).2.1 * co ↑o ↑(⟨grp ↑o, ⋯⟩, y).2.2 else 0) * (pri A (↑(⟨grp ↑o, ⋯⟩, y).1) (↑(⟨grp ↑o, ⋯⟩, y).2.1) x * pri A (↑(⟨grp ↑o, ⋯⟩, y).1) (↑(⟨grp ↑o, ⋯⟩, y).2.2) x)
      · simp only [orb,sum_mul_sum,one_mul,Fintype.sum_prod_type,if_true]; sc; /-> x✝³ : Fin 18;  x✝² : x✝³ ∈ univ;  x✝¹ : Fin 18;  x✝ : x✝¹ ∈ univ  ⊢ co ↑o ↑x✝³ * pri A (grp ↑o) (↑x✝³) x * (co ↑o ↑x✝¹ * pri A (grp ↑o) (↑x✝¹) x) = co ↑o ↑x✝³ * co ↑o ↑x✝¹ * (pri A (grp ↑o) (↑x✝³) x * pri A (grp ↑o) (↑x✝¹) x) -/ ring
      --> ⊢ ∀ (x_1 : Fin 4), x_1 ≠ ⟨grp ↑o, ⋯⟩ → ∑ y, (if grp ↑o = ↑(x_1, y).1 then co ↑o ↑(x_1, y).2.1 * co ↑o ↑(x_1, y).2.2 else 0) * (pri A (↑(x_1, y).1) (↑(x_1, y).2.1) x * pri A (↑(x_1, y).1) (↑(x_1, y).2.2) x) = 0
      · intro g n; have : grp o≠g := fun e => n (Fin.ext e.symm); /-> g : Fin 4;  n : g ≠ ⟨grp ↑o, ⋯⟩  ⊢ ∑ y, (if grp ↑o = ↑(g, y).1 then co ↑o ↑(g, y).2.1 * co ↑o ↑(g, y).2.2 else 0) * (pri A (↑(g, y).1) (↑(g, y).2.1) x * pri A (↑(g, y).1) (↑(g, y).2.2) x) = 0 -/ simp [this]
    rw [e,e]; refine Eq.trans ?_ (Cos _ _ fun s t:Fin 4×Fin 18×Fin 18 => er A B s.1.2 s.1.2 t.1.2 t.1.2 s.2.1 s.2.2 t.2.1 t.2.2).e.symm
    --> ⊢ JJ A B = ∑ i, ∑ j, dm ↑i.1 ↑i.2.1 ↑i.2.2 * dm ↑j.1 ↑j.2.1 ↑j.2.2 * eri A B ↑i.1 ↑i.1 ↑j.1 ↑j.1 ↑i.2.1 ↑i.2.2 ↑j.2.1 ↑j.2.2
    simp only [JJ,sum_range,Fintype.sum_prod_type]
  have hK (A a b) (u:a<9) (v:b<9) : KK A a b=CC (fun x => orb A a x*orb A b x) fun x => orb A a x*orb A b x := by
    have e (x) : orb A a x*orb A b x=∑ t:Fin 18×Fin 18,co a t.1*co b t.2*(pri A (grp a) t.1 x*pri A (grp b) t.2 x) := by simp only [orb,sum_mul_sum,Fintype.sum_prod_type]; sc; /-> x✝³ : Fin 18;  x✝² : x✝³ ∈ univ;  x✝¹ : Fin 18;  x✝ : x✝¹ ∈ univ  ⊢ co a ↑x✝³ * pri A (grp a) (↑x✝³) x * (co b ↑x✝¹ * pri A (grp b) (↑x✝¹) x) = co a ↑x✝³ * co b ↑x✝¹ * (pri A (grp a) (↑x✝³) x * pri A (grp b) (↑x✝¹) x) -/ ring
    simp only [e]; refine Eq.trans ?_ (Cos _ _ fun s t:Fin 18×Fin 18 => er A A (gr _ u) (gr _ v) (gr _ u) (gr _ v) s.1 s.2 t.1 t.2).e.symm
    --> ⊢ KK A a b = ∑ i, ∑ j, co a ↑i.1 * co b ↑i.2 * (co a ↑j.1 * co b ↑j.2) * eri A A (grp a) (grp b) (grp a) (grp b) ↑i.1 ↑i.2 ↑j.1 ↑j.2
    simp only [KK,sum_range,Fintype.sum_prod_type]
  have pos (A B) (a b:Fin 9) : 0≤CC (fun x => orb A a x*orb B b x) fun x => orb A a x*orb B b x := by
    have q {F} (h:GS F) : ∃ (ι:Type) (_:Fintype ι) (c s:ι → ℝ) (y:ι → Space),(∀ i,0<s i) ∧ F=fun x => ∑ i,c i*G (s i) (y i) x := by
      induction h with
      --> s : ℝ;  h : 0 < s;  a : Space
      --> ⊢ ∃ ι x c s_1 y, (∀ (i : ι), 0 < s_1 i) ∧ G s a = fun x_1 => ∑ i, c i * G (s_1 i) (y i) x_1
      | @g s h a => exact ⟨Unit,inferInstance,1,fun _ => s,fun _ => a,fun _ => h,by simp⟩
      | sum d _ ih =>
        --> d : Fin n✝ → ℝ;  f✝ : Fin n✝ → Space → ℝ;  h✝ : ∀ (i : Fin n✝), GS (f✝ i)
        --> ih : ∀ (i : Fin n✝), ∃ ι x c s y, (∀ (i : ι), 0 < s i) ∧ f✝ i = fun x_1 => ∑ i, c i * G (s i) (y i) x_1
        --> ⊢ ∃ ι x c s y, (∀ (i : ι), 0 < s i) ∧ (fun x => ∑ i, d i * f✝ i x) = fun x_1 => ∑ i, c i * G (s i) (y i) x_1
        choose ι _ c s y p e using ih
        --> ι : Fin n✝ → Type;  x✝ : (i : Fin n✝) → Fintype (ι i);  c s : (i : Fin n✝) → ι i → ℝ
        --> y : (i : Fin n✝) → ι i → Space;  p : ∀ (i : Fin n✝) (i_1 : ι i), 0 < s i i_1
        --> e : ∀ (i : Fin n✝), f✝ i = fun x => ∑ i_1, c i i_1 * G (s i i_1) (y i i_1) x
        exact ⟨Sigma ι,inferInstance,fun i => d i.1*c _ i.2,fun i => s _ i.2,fun i => y _ i.2,fun i => p _ _,by simp [e,Fintype.sum_sigma,Finset.mul_sum,mul_assoc]⟩
    --> q : ∀ {F : Space → ℝ}, GS F → ∃ ι x c s y, (∀ (i : ι), 0 < s i) ∧ F = fun x_1 => ∑ i, c i * G (s i) (y i) x_1
    obtain ⟨ι,_,c,s,y,p,e⟩ := q ((og A a).mul (og B b))
    --> ι : Type;  w✝ : Fintype ι;  c s : ι → ℝ;  y : ι → Space;  p : ∀ (i : ι), 0 < s i
    --> e : (fun x => orb A (↑a) x * orb B (↑b) x) = fun x => ∑ i, c i * G (s i) (y i) x
    rw [e]; /-> ⊢ 0 ≤ CC (fun x => ∑ i, c i * G (s i) (y i) x) fun x => ∑ i, c i * G (s i) (y i) x -/ exact (phpsd c s y p).trans_eq (Cos c c fun i j => GCG (p i) (p j) _ _).e.symm
  have spl (F:ℕ → ℕ → ℝ) : ∑ a:Fin 117,F (a/9) (a%9)=∑ A:Fin 13,∑ o:Fin 9,F A o :=
    ((finProdFinEquiv (m:=13) (n:=9)).symm.sum_comp fun p => F p.1 p.2).trans (Fintype.sum_prod_type _)
  have sp2 (F:ℕ → ℕ → ℕ → ℕ → ℝ) : ∑ a:Fin 117,∑ b:Fin 117,F (a/9) (a%9) (b/9) (b%9)=∑ A:Fin 13,∑ B:Fin 13,∑ a:Fin 9,∑ b:Fin 9,F A a B b := by
    rw [spl fun A a => ∑ b:Fin 117,F A a (b/9) (b%9)]; simp only [spl (F _ _)]; sc; /-> x✝¹ : Fin 13;  x✝ : x✝¹ ∈ univ  ⊢ ∑ x, ∑ A, ∑ o, F ↑x✝¹ ↑x ↑A ↑o = ∑ B, ∑ a, ∑ b, F ↑x✝¹ ↑a ↑B ↑b -/ exact sum_comm
  have J : ∑ A∈range 13,∑ B∈range (A+1),two A B*JJ A B=∑ a,∑ b,EE f a a b b := by
    rw [twos _ _ fun _ _ _ _ => by rw [hJ,hJ,CCs]]
    --> ⊢ ∑ i ∈ range 13, ∑ j ∈ range 13, JJ i j = ∑ a, ∑ b, EE f a a b b
    refine Eq.trans ?_ (sp2 fun A a B b => CC (fun x => orb A a x*orb A a x) fun x => orb B b x*orb B b x).symm
    --> ⊢ … = ∑ A, ∑ B, ∑ a, ∑ b, CC (fun x => orb (↑A) (↑a) x * orb (↑A) (↑a) x) fun x => orb (↑B) (↑b) x * orb (↑B) (↑b) x
    simp only [sum_range,hJ]; sc
    --> x✝³ : Fin 13;  x✝² : x✝³ ∈ univ;  x✝¹ : Fin 13;  x✝ : x✝¹ ∈ univ
    --> ⊢ CC (ρ ↑x✝³) (ρ ↑x✝¹) = ∑ a, ∑ b, CC (fun x => orb (↑x✝³) (↑a) x * orb (↑x✝³) (↑a) x) fun x => orb (↑x✝¹) (↑b) x * orb (↑x✝¹) (↑b) x
    exact (Cos _ _ fun a b => ((og _ a).mul (og _ a)).co ((og _ b).mul (og _ b))).e.trans (by simp only [one_mul])
  have K : ∑ A∈range 13,∑ a∈range 9,∑ b∈range (a+1),two a b*KK A a b≤∑ a,∑ b,EE f a b a b := by
    refine le_trans ?_ (sp2 fun A a B b => CC (fun x => orb A a x*orb B b x) fun x => orb A a x*orb B b x).ge
    --> ⊢ … ≤ ∑ A, ∑ B, ∑ a, ∑ b, CC (fun x => orb (↑A) (↑a) x * orb (↑B) (↑b) x) fun x => orb (↑A) (↑a) x * orb (↑B) (↑b) x
    rw [sum_range]; refine sum_le_sum fun A _ => le_trans ?_ (single_le_sum (fun B _ => sum_nonneg fun a _ => sum_nonneg fun b _ => pos _ _ a b) (mem_univ A))
    --> A : Fin 13;  x✝ : A ∈ univ
    --> ⊢ ∑ a ∈ range 9, ∑ b ∈ range (a + 1), two a b * KK (↑A) a b ≤ ∑ i, ∑ i_1, CC (fun x => orb (↑A) (↑i) x * orb (↑A) (↑i_1) x) fun x => orb (↑A) (↑i) x * orb (↑A) (↑i_1) x
    rw [twos _ _ fun a u b v => by rw [hK _ _ _ u v,hK _ _ _ v u]; /-> z : UB + nuclearRepulsion nuclei < b✝;  a : ℕ;  u : a < 9;  b : ℕ;  v : b < 9  ⊢ (CC (fun x => orb (↑A) a x * orb (↑A) b x) fun x => orb (↑A) a x * orb (↑A) b x) = CC (fun x => orb (↑A) b x * orb (↑A) a x) fun x => orb (↑A) b x * orb (↑A) a x -/ simp only [mul_comm]]
    --> ⊢ ∑ i ∈ range 9, ∑ j ∈ range 9, KK (↑A) i j ≤ …
    simp only [sum_range,hK _ _ _ (Fin.is_lt _) (Fin.is_lt _),le_refl]
  have Q {M} (h:psd 117 M) (x:Fin 117 → ℝ) : 0≤∑ i,∑ j,x i*(M i (j:Fin 117)*x j) := by
    simpa only [sum_range,Fin.is_lt,dite_true,mul_assoc] using h fun i => if h:i<117 then x ⟨i,h⟩ else 0
  refine nonorth f (fun a => og _ ⟨a%9,by omega⟩) (fun a b => SS a b) (fun a b => HH a b) (fun a b => ?_) (fun a b => ?_) l0 (fun x => ?_) (fun x => ?_) ?_
  --> z : UB + nuclearRepulsion nuclei < b✝;  a b : Fin 117
  --> ⊢ HI volume (fun x => f a x * f b x * 1) (SS ↑a ↑b)
  · refine (bil (w:=fun _ => 1) (fun i => co (a%9) i) (fun i => co (b%9) i) fun i j => (GG (W a i) (W b j) (ce (a/9) (grp (a%9)) i) (ce (b/9) (grp (b%9)) j)).c (fun _ => (mul_one _).symm) rfl).c (fun _ => rfl) ?_
    --> ⊢ ∑ i, ∑ j, co (↑a % 9) ↑i * co (↑b % 9) ↑j * ga (wd (grp (↑a % 9)) ↑i + wd (grp (↑b % 9)) ↑j) (‖ce (↑a / 9) (grp (↑a % 9)) ↑i - ce (↑b / 9) (grp (↑b % 9)) ↑j‖ ^ 2) = SS ↑a ↑b
    simp [SS,ov,dd,nsq,ce,sum_range]
  --> z : UB + nuclearRepulsion nuclei < b✝;  a b : Fin 117  ⊢ Ho (f a) (f b) (HH ↑a ↑b)
  · refine cast (congrArg (Ho _ _) ?_) (Hos (fun i => co (a%9) i) (fun i => co (b%9) i) (fun i => .g (W a i) _) (fun i => .g (W b i) _) fun i j => HoG (W a i) (W b j) (ce (a/9) (grp (a%9)) i) (ce (b/9) (grp (b%9)) j))
    simp [HH,hp,pfe,ov,dd,pw,pc,nsq,ce,mid,X,sum_range]
  --> x : Fin 117 → ℝ  ⊢ x ⬝ᵥ x ≤ lam * x ⬝ᵥ (fun a b => SS ↑a ↑b) *ᵥ x
  · simpa [Fin.val_inj,sub_mul,mul_sub,dotProduct,mulVec,Finset.mul_sum,mul_assoc,mul_left_comm] using Q p x
  --> x : Fin 117 → ℝ  ⊢ x ⬝ᵥ (fun a b => HH ↑a ↑b) *ᵥ x ≤ 0
  · simpa [dotProduct,mulVec,Finset.mul_sum] using Q k x
  --> ⊢ 2 * (2 * ∑ a, HH ↑a ↑a - ∑ a, ∑ b, SS ↑a ↑b * HH ↑a ↑b) + lam ^ 2 * E2 f + nuclearRepulsion nuclei < b
  · have e : ∑ a∈range 117,∑ b∈range 117,(((if a=b then 2 else 0:ℕ):ℝ)-SS a b)*HH a b=2*∑ a:Fin 117,HH a a-∑ a:Fin 117,∑ b:Fin 117,SS a b*HH a b := by
      simp only [sum_range,Fin.val_inj]; /-> ⊢ ∑ x, ∑ x_1, (↑(if x = x_1 then 2 else 0) - SS ↑x ↑x_1) * HH ↑x ↑x_1 = … -/ simp [sub_mul,Finset.mul_sum]
    rw [UB,J,e] at z; unfold E2; /-> z : 2 * (2 * ∑ a, HH ↑a ↑a - ∑ a, ∑ b, SS ↑a ↑b * HH ↑a ↑b) + lam ^ 2 * (2 * ∑ a, ∑ b, EE f a a b b - ∑ A ∈ range 13, ∑ a ∈ range 9, ∑ b ∈ range (a + 1), two a b * KK A a b) + nuclearRepulsion nuclei < b  ⊢ … + lam ^ 2 * (2 * ∑ a, ∑ b, EE f a a b b - ∑ a, ∑ b, EE f a b a b) + nuclearRepulsion nuclei < b -/ linarith only [z,mul_le_mul_of_nonneg_left K (sq_nonneg lam)]
end Ar
end
end
section
open MeasureTheory Real Numerics
set_option maxHeartbeats 600000
set_option maxRecDepth 10000
noncomputable section
namespace Ar
open Finset Function
variable {N : ℕ}
lemma slice {F : Cf N → ℝ} {a} (h : HI volume F a) (i) (k : ∀ x,0≤∫ y,F (update x i y)) : 0≤a := by
  cases N with
  --> F : Cf 0 → ℝ;  i : Fin 0;  k : ∀ (x : Fin 0 → Space), 0 ≤ ∫ (y : Space), F (update x i y)
  | zero => exact i.elim0
  | succ n =>
    --> n : ℕ;  F : Cf (n + 1) → ℝ;  i : Fin (n + 1)
    --> k : ∀ (x : Fin (n + 1) → Space), 0 ≤ ∫ (y : Space), F (update x i y)
    refine ((h.mp ((insMP i).symm _)).right (.of_forall fun _ => rfl)).nn fun z => ?_
    --> z : Fin n → Space
    --> ⊢ 0 ≤ ∫ (y : Space), F ((MeasurableEquiv.piFinSuccAbove (fun x => Space) i).symm (y, z))
    have := k (i.insertNth 0 z); simp only [Fin.update_insertNth] at this; /-> this : 0 ≤ ∫ (y : Space), F (i.insertNth y z) -/ exact this
lemma slice0 {F : Cf N → ℝ} {a} (h : HI volume F a) (i) (k : ∀ x,∫ y,F (update x i y)=0) : a=0 := by
  linarith [slice h i fun x => (k x).ge,slice (h.mul (-1)) i fun x => by rw [integral_const_mul,k,mul_zero]]
lemma upc {ψ : Cf N → ℝ} (s : HasCompactSupport ψ) (x i) : HasCompactSupport fun y => ψ (update x i y) := s.comp_isClosedEmbedding (isClosedEmbedding_update x i)
def Av (f : Space → ℝ) (ψ : Cf N → ℝ) (i x) := ∫ y,f y*ψ (update x i y)
lemma Avu (f) (ψ : Cf N → ℝ) (i x y) : Av f ψ i (update x i y)=Av f ψ i x := by simp [Av]
def Pj (f : Space → ℝ) (ψ : Cf N → ℝ) (i x) := Av f ψ i x*f (x i)
section
variable {f : Space → ℝ} {ψ : Cf N → ℝ} (l : LB f) (fs : HasCompactSupport f) (c : Continuous ψ) (s : HasCompactSupport ψ)
include l fs c s
lemma PjL (i) : LB (Pj f ψ i) := by
  obtain ⟨B,b⟩ := s.exists_bound_of_continuous c
  --> B : ℝ;  b : ∀ (x : Cf N), ‖ψ x‖ ≤ B
  have m := l.m
  --> m : Measurable f
  refine .mul ⟨?_,fun _ => ∫ y,‖f y‖*B,continuous_const,fun x => ?_⟩ (l.comp (continuous_apply i))
  --> ⊢ Measurable (Av f ψ i)
  · exact (StronglyMeasurable.integral_prod_right' (f:=fun p:Cf N×Space => f p.2*ψ (update p.1 i p.2)) (Measurable.stronglyMeasurable (by fun_prop))).measurable
  --> x : Fin N → Space  ⊢ |Av f ψ i x| ≤ (fun x => ∫ (y : Space), ‖f y‖ * B) x
  · exact norm_integral_le_of_norm_le (f:=fun y => f y*ψ (update x i y)) ((l.i fs).norm.mul_const B) (.of_forall fun y => by rw [norm_mul]; gcongr; /-> y : Space  ⊢ ‖ψ (update x i y)‖ ≤ B -/ exact b _)
lemma Pjs (i) : HasCompactSupport (Pj f ψ i) := by
  refine .intro ((IsCompact.prod s fs).image (continuous_update i)) fun x h => ?_
  --> x : Fin N → Space;  h : x ∉ (fun f => update f.1 i f.2) '' tsupport ψ ×ˢ tsupport f  ⊢ Pj f ψ i x = 0
  contrapose! h
  --> h : Pj f ψ i x ≠ 0  ⊢ x ∈ (fun f => update f.1 i f.2) '' tsupport ψ ×ˢ tsupport f
  obtain ⟨a,b⟩ := mul_ne_zero_iff.1 h
  --> a : Av f ψ i x ≠ 0;  b : f (x i) ≠ 0
  obtain ⟨y,e⟩ : ∃ y,ψ (update x i y)≠0 := by contrapose! a; /-> a : ∀ (y : Space), ψ (update x i y) = 0  ⊢ Av f ψ i x = 0 -/ simp [Av,a]
  exact ⟨(update x i y,x i),⟨subset_tsupport _ e,subset_tsupport _ b⟩,by simp⟩
lemma Pji (i) : Integrable fun x => Pj f ψ i x*ψ x := ((PjL l fs c s i).mul (.of c)).i s.mul_left
lemma Pjy (i x) : HI volume (fun y => Pj f ψ i (update x i y)*ψ (update x i y)) (Av f ψ i x^2) :=
  ((HI.of ((l.mul (.of (f:=fun y => ψ (update x i y)) (by fun_prop))).i fs.mul_right)).mul (Av f ψ i x)).c (fun y => by simp [Pj,Avu,mul_assoc]) (sq _).symm
lemma pauli1 (S : Finset (Fin N)) (p : ∀ i∈S,∀ j∈S,i≠j → ∀ x,ψ (x∘Equiv.swap i j)= -ψ x) : ∑ i∈S,∫ x,Pj f ψ i x*ψ x≤(∫ y,f y*f y)*∫ x,ψ x^2 := by
  set B := ∫ y,f y*f y
  --> ⊢ ∑ i ∈ S, ∫ (x : Fin N → Space), Pj f ψ i x * ψ x ≤ B * ∫ (x : Cf N), ψ x ^ 2
  let T (i) := ∫ x,Pj f ψ i x*ψ x
  have I (i j) : Integrable fun x => Pj f ψ i x*Pj f ψ j x := ((PjL l fs c s i).mul (PjL l fs c s j)).i (Pjs l fs c s i).mul_right
  have ff : HI volume (fun y => f y*f y) B := .of ((l.mul l).i fs.mul_right)
  have O (i) (a:i∈S) (j) (b:j∈S) : HI volume (fun x => Pj f ψ i x*Pj f ψ j x) (if i=j then B*T i else 0) := by
    refine ⟨I i j,?_⟩
    --> ⊢ ∫ (x : Fin N → Space), Pj f ψ i x * Pj f ψ j x = if i = j then B * T i else 0
    split_ifs with e
    --> e : i = j  ⊢ ∫ (x : Fin N → Space), Pj f ψ i x * Pj f ψ j x = B * T i
    · subst e
      --> b : i ∈ S  ⊢ ∫ (x : Fin N → Space), Pj f ψ i x * Pj f ψ i x = B * T i
      refine sub_eq_zero.1 (slice0 ((HI.of (I i i)).sub ((HI.of (Pji l fs c s i)).mul B)) i fun x => ?_)
      --> x : Fin N → Space
      --> ⊢ ∫ (y : Space), Pj f ψ i (update x i y) * Pj f ψ i (update x i y) - B * (Pj f ψ i (update x i y) * ψ (update x i y)) = 0
      exact (((ff.mul (Av f ψ i x^2)).sub ((Pjy l fs c s i x).mul B)).c (fun y => by simp only [Pj,Avu,update_self]; ring) (by ring)).e
    --> e : ¬i = j  ⊢ ∫ (x : Fin N → Space), Pj f ψ i x * Pj f ψ j x = 0
    refine slice0 (.of (I i j)) i fun x => ?_
    --> x : Fin N → Space  ⊢ ∫ (y : Space), Pj f ψ i (update x i y) * Pj f ψ j (update x i y) = 0
    let F (y z) := f y*(f z*ψ (update (update x i y) j z))
    have A (y z) : F z y= -F y z := by
      have : update (update x i z) j y=update (update x i y) j z∘Equiv.swap i j := by funext k; simp only [comp,update_apply,Equiv.swap_apply_def]; /-> k : Fin N  ⊢ (if k = j then y else if k = i then z else x k) = if (if k = i then j else if k = j then i else k) = j then z else if (if k = i then j else if k = j then i else k) = i then y else x (if k = i then j else if k = j then i else k) -/ split_ifs <;> simp_all
      simp only [F]; rw [this,p i a j b e]; /-> ⊢ f z * (f y * -ψ (update (update x i y) j z)) = -(f y * (f z * ψ (update (update x i y) j z))) -/ ring
    obtain ⟨C,hC⟩ := s.exists_bound_of_continuous c
    --> C : ℝ;  hC : ∀ (x : Cf N), ‖ψ x‖ ≤ C
    have FI : Integrable (uncurry F) (volume.prod volume) := by
      have := ((l.i (μ:=volume) fs).mul_prod (l.i (μ:=volume) fs)).mul_bdd (g:=fun p => ψ (update (update x i p.1) j p.2)) (Continuous.aestronglyMeasurable (by fun_prop)) (.of_forall fun _ => hC _)
      --> this : Integrable (fun x_1 => f x_1.1 * f x_1.2 * ψ (update (update x i x_1.1) j x_1.2)) (volume.prod volume)
      simp only [mul_assoc] at this; /-> this : Integrable (fun x_1 => f x_1.1 * (f x_1.2 * ψ (update (update x i x_1.1) j x_1.2))) (volume.prod volume) -/ exact this
    have z := integral_integral_swap FI
    --> z : ∫ (x : Space) (y : Space), F x y = ∫ (y : Space) (x : Space), F x y
    conv_rhs at z => enter [2,y,2,z]; rw [A]
    --> z : ∫ (x : Space) (y : Space), F x y = ∫ (y : Space) (z : Space), -F y z
    simp only [integral_neg] at z
    --> z : ∫ (x : Space) (y : Space), F x y = -∫ (x : Space) (y : Space), F x y
    have z : Av f ψ i x*f (x j)*∫ y,∫ z,F y z=0 := mul_eq_zero_of_right _ (by linarith only [z])
    rw [← z,← integral_const_mul]; congr 1; funext y
    --> y : Space
    --> ⊢ Pj f ψ i (update x i y) * Pj f ψ j (update x i y) = Av f ψ i x * f (x j) * ∫ (z : Space), F y z
    simp only [Pj,Avu,update_self,update_of_ne (Ne.symm e),F,integral_const_mul]; unfold Av; /-> ⊢ (∫ (y : Space), f y * ψ (update x i y)) * f y * ((∫ (y_1 : Space), f y_1 * ψ (update (update x i y) j y_1)) * f (x j)) = (∫ (y : Space), f y * ψ (update x i y)) * f (x j) * (f y * ∫ (a : Space), f a * ψ (update (update x i y) j a)) -/ ring
  have n : Integrable fun x => ψ x^2 := by simp only [sq]; /-> ⊢ Integrable (fun x => ψ x * ψ x) volume -/ exact (c.mul c).integrable_of_hasCompactSupport s.mul_right
  have q := (((HI.sum S fun i a => .sum S (O i a)).sub ((HI.sum S fun i _ => .of (Pji l fs c s i)).mul (2*B))).add ((HI.of n).mul (B^2))).nn fun x => by
    --> x : Fin N → Space
    --> ⊢ 0 ≤ ∑ i ∈ S, ∑ i_1 ∈ S, Pj f ψ i x * Pj f ψ i_1 x - 2 * B * ∑ i ∈ S, Pj f ψ i x * ψ x + B ^ 2 * ψ x ^ 2
    rw [← sum_mul_sum,← sum_mul]; /-> ⊢ 0 ≤ (∑ i ∈ S, Pj f ψ i x) * ∑ j ∈ S, Pj f ψ j x - 2 * B * ((∑ i ∈ S, Pj f ψ i x) * ψ x) + B ^ 2 * ψ x ^ 2 -/ linarith [sq_nonneg (∑ i∈S,Pj f ψ i x-B*ψ x)]
  --> q : 0 ≤ ((∑ i ∈ S, ∑ i_1 ∈ S, if i = i_1 then B * T i else 0) - 2 * B * ∑ i ∈ S, ∫ (x : Fin N → Space), Pj f ψ i x * ψ x) + B ^ 2 * ∫ (x : Cf N), ψ x ^ 2
  simp +contextual only [sum_ite_eq,if_true,← mul_sum,T] at q
  --> q : 0 ≤ ((B * …) - 2 * B * ∑ i ∈ S, ∫ (x : Fin N → Space), Pj f ψ i x * ψ x) + B ^ 2 * ∫ (x : Cf N), ψ x ^ 2
  rcases (ff.nn fun _ => mul_self_nonneg _).eq_or_lt with z|z
  --> z : 0 = B
  · have a := (integral_eq_zero_iff_of_nonneg (fun _ => mul_self_nonneg _) ff.i).1 z.symm
    --> a : (fun x => f x * f x) =ᵐ[volume] 0
    have this (i x) : Av f ψ i x=0 := integral_eq_zero_of_ae (a.mono fun y h => by simp at h; /-> i : Fin N;  x : Fin N → Space;  y : Space;  h : f y = 0  ⊢ (fun y => f y * ψ (update x i y)) y = 0 y -/ simp [h])
    simp [Pj,this,← z]
  --> z : 0 < B
  · apply le_of_mul_le_mul_left _ z; /-> ⊢ B * ∑ i ∈ S, ∫ (x : Fin N → Space), Pj f ψ i x * ψ x ≤ B * (B * ∫ (x : Cf N), ψ x ^ 2) -/ linarith only [q]
lemma pauli {up} (p : Pauli up ψ) (n : ∫ x,ψ x^2=1) : ∑ i,∫ x,Pj f ψ i x*ψ x≤2*∫ y,f y*f y := by
  have a := pauli1 l fs c s (univ.filter fun i => i.1<up) fun i a j b e => p i j e (by simp at a b; /-> i j : Fin N;  e : i ≠ j;  a : ↑i < up;  b : ↑j < up  ⊢ ↑i < up ↔ ↑j < up -/ omega)
  --> a : ∑ i with ↑i < up, ∫ (x : Fin N → Space), Pj f ψ i x * ψ x ≤ (∫ (y : Space), f y * f y) * ∫ (x : Cf N), ψ x ^ 2
  have b := pauli1 l fs c s (univ.filter fun i => ¬i.1<up) fun i a j b e => p i j e (by simp at a b; /-> i j : Fin N;  e : i ≠ j;  a : up ≤ ↑i;  b : up ≤ ↑j  ⊢ ↑i < up ↔ ↑j < up -/ omega)
  --> b : ∑ i with ¬↑i < up, ∫ (x : Fin N → Space), Pj f ψ i x * ψ x ≤ (∫ (y : Space), f y * f y) * ∫ (x : Cf N), ψ x ^ 2
  rw [n] at a b; rw [← sum_filter_add_sum_filter_not univ fun i:Fin N => i.1<up]; /-> a : ∑ i with ↑i < up, ∫ (x : Fin N → Space), Pj f ψ i x * ψ x ≤ (∫ (y : Space), f y * f y) * 1;  b : ∑ i with ¬↑i < up, ∫ (x : Fin N → Space), Pj f ψ i x * ψ x ≤ (∫ (y : Space), f y * f y) * 1  ⊢ (∑ x with ↑x < up, ∫ (x_1 : Fin N → Space), Pj f ψ x x_1 * ψ x_1) + ∑ x with ¬↑x < up, ∫ (x_1 : Fin N → Space), Pj f ψ x x_1 * ψ x_1 ≤ 2 * ∫ (y : Space), f y * f y -/ linarith
end
lemma many {ι} [Fintype ι] (f : ι → Space → ℝ) (l : ∀ a,LB (f a)) (fs : ∀ a,HasCompactSupport (f a)) (W : Space → ℝ) (w : Integrable fun x => G 1 0 x*W x)
    (h : ∀ u,ContDiff ℝ 1 u → HasCompactSupport u → ∃ e,HI volume (fun x => ∑ k,D k u x^2/2+W x*u x^2) e ∧ 0≤e+∑ a,(∫ x,f a x*u x)^2)
    (C) (o : ∀ x:Cf N,(∀ i j,i≠j → x i≠x j) → ∑ i,W (x i)+C≤coulomb nuclei x+nuclearRepulsion nuclei) {up ψ} (st : (molecule N up nuclei).IsState ψ) : C-2*∑ a,∫ x,f a x*f a x≤(molecule N up nuclei).energy ψ := by
  obtain ⟨d,s,p,n⟩ := st
  --> d : ContDiff ℝ (↑⊤) ψ;  s : HasCompactSupport ψ;  p : (molecule N up nuclei).Allowed ψ
  --> n : ∫ (x : Fin N → Space), ψ x ^ 2 = 1
  have c := d.continuous
  --> c : Continuous ψ
  have nn := HI.ne n one_ne_zero
  --> nn : HI volume (fun x => ψ x ^ 2) 1
  have K (i k) : Integrable fun x => DD i k ψ x^2/2 := by
    have a : Continuous (DD i k ψ) := (d.continuous_fderiv (by simp)).clm_apply continuous_const
    simp only [sq]; /-> ⊢ Integrable (fun x => DD i k ψ x * DD i k ψ x / 2) volume -/ exact ((a.mul a).integrable_of_hasCompactSupport (s.fderiv_apply ℝ _).mul_right).div_const 2
  have Z {k:Cf N → ℝ} (h : Integrable fun x => (∏ i,G 1 0 (x i))*k x) := wint h (by fun_prop) (fun x => prod_ne_zero_iff.2 fun _ _ => G1 _) c s
  --> Z : ∀ {k : Cf N → ℝ}, Integrable (fun x => (∏ i, G 1 0 (x i)) * k x) volume → Integrable (fun x => k x * ψ x ^ 2) volume
  have V {W:Space → ℝ} (w : Integrable fun x => G 1 0 x*W x) (i) : Integrable fun x => W (x i)*ψ x^2 :=
    Z ((pr1 (fun _ => Gi one_pos 0) i (.of w)).c (fun x => by rw [pe (fun l => G 1 0 (x l)) i]; ring) rfl).i
  have E (i j) : Integrable fun x:Cf N => 1/‖x i-x j‖*ψ x^2 := by
    by_cases e : j=i
    --> e : j = i
    · simp [e]
    --> e : ¬j = i
    have p (f : Fin N → ℝ) : ∏ l,f l=(∏ l,if l=i∨l=j then 1 else f l)*f j*f i := by
      rw [pe f i,pe _ j,if_neg e]; congr 3; funext l; /-> l : Fin N  ⊢ (if l = j then 1 else if l = i then 1 else f l) = if l = i ∨ l = j then 1 else f l -/ split_ifs <;> tauto
    exact Z ((pr2 (fun _ => Gi one_pos 0) i j e (GCG one_pos one_pos 0 0)).c (fun x => by rw [p fun l => G 1 0 (x l)]; ring) rfl).i
  have u : Integrable fun x => G 1 0 x*U x := (((HI.S fun A => GC one_pos 0 (X A)).mul 18).c (fun x => by rw [← mul_sum,U]; ring) rfl).i
  have T : HI volume (fun x => ∑ i,∑ k,DD i k ψ x^2/2+(coulomb nuclei x+nuclearRepulsion nuclei)*ψ x^2) ((molecule N up nuclei).energy ψ) :=
    ⟨(((((HI.S fun i => .S fun k => .of (K i k)).add ((HI.S fun i => .S fun j => .of (E i j)).mul (1/2))).sub (.S fun i => .of (V u i))).add (nn.mul (nuclearRepulsion nuclei))).c (fun x => by simp only [coul,← sum_mul]; ring) rfl).i,by simp only [Particles.energy,molecule,kin]⟩
  have H (i) := (HI.S fun k => .of (K i k)).add (.of (V w i))
  --> H : ∀ (i : Fin N), HI volume (fun x => ∑ i_1, DD i i_1 ψ x ^ 2 / 2 + W (x i) * ψ x ^ 2) ((∑ i_1, ∫ (x : Cf N), DD i i_1 ψ x ^ 2 / 2) + ∫ (x : Cf N), W (x i) * ψ x ^ 2)
  have A := ((HI.S H).add (nn.mul C)).le T (by
    --> ⊢ ∀ᵐ (x : Cf N), ∑ i, (∑ i_1, DD i i_1 ψ x ^ 2 / 2 + W (x i) * ψ x ^ 2) + C * ψ x ^ 2 ≤ ∑ i, ∑ k, DD i k ψ x ^ 2 / 2 + (coulomb nuclei x + nuclearRepulsion nuclei) * ψ x ^ 2
    have : ∀ᵐ x:Cf N,∀ i j,i≠j → x i≠x j := by
      simp only [Filter.eventually_all]; intro i j e
      --> i j : Fin N;  e : i ≠ j  ⊢ ∀ᵐ (x : Cf N), x i ≠ x j
      have := Measure.addHaar_submodule (volume:Measure (Cf N)) (LinearMap.eqLocus (LinearMap.proj (R:=ℝ) (φ:=fun _ => Space) i) (LinearMap.proj j)) (fun t => by
        --> t : (LinearMap.proj i).eqLocus (LinearMap.proj j) = ⊤  ⊢ False
        have := Submodule.eq_top_iff'.1 t (Pi.single j (EuclideanSpace.single 0 1))
        --> this : Pi.single j (EuclideanSpace.single 0 1) ∈ (LinearMap.proj i).eqLocus (LinearMap.proj j)
        simp [e,eq_comm (a:=(0:Space))] at this)
      --> this : volume ↑((LinearMap.proj i).eqLocus (LinearMap.proj j)) = 0
      exact measure_eq_zero_iff_ae_notMem.1 this
    filter_upwards [this] with x e
    --> x : Cf N;  e : ∀ (i j : Fin N), i ≠ j → x i ≠ x j
    rw [sum_add_distrib,← sum_mul]; /-> ⊢ ∑ x_1, ∑ i, DD x_1 i ψ x ^ 2 / 2 + (∑ i, W (x i)) * ψ x ^ 2 + C * ψ x ^ 2 ≤ … -/ linarith only [mul_le_mul_of_nonneg_right (o x e) (sq_nonneg (ψ x))])
  --> A : ∑ i, ((∑ i_1, ∫ (x : Cf N), DD i i_1 ψ x ^ 2 / 2) + ∫ (x : Cf N), W (x i) * ψ x ^ 2) + C * 1 ≤ (molecule N up nuclei).energy ψ
  have B := sum_nonneg (s:=univ) fun i _ => slice ((H i).add (.S fun a => .of (Pji (l a) (fs a) c s i))) i fun x => by
    --> i : Fin N;  x✝ : i ∈ univ;  x : Fin N → Space
    --> ⊢ 0 ≤ ∫ (y : Space), ∑ i_1, DD i i_1 ψ (update x i y) ^ 2 / 2 + W (update x i y i) * ψ (update x i y) ^ 2 + ∑ i_1, Pj (f i_1) ψ i (update x i y) * ψ (update x i y)
    obtain ⟨e,a,b⟩ := h (fun y => ψ (update x i y)) ((d.of_le (by simp)).comp (contDiff_update 1 x i)) (upc s x i)
    --> e : ℝ
    --> a : HI volume (fun x_1 => ∑ k, D k (fun y => ψ (update x i y)) x_1 ^ 2 / 2 + W x_1 * ψ (update x i x_1) ^ 2) e
    --> b : 0 ≤ e + ∑ a, (∫ (x_1 : Space), f a x_1 * ψ (update x i x_1)) ^ 2
    simp only [Dup (d.differentiable (by simp))] at a
    --> a : HI volume (fun x_1 => ∑ x_2, DD i x_2 ψ (update x i x_1) ^ 2 / 2 + W x_1 * ψ (update x i x_1) ^ 2) e
    simp only [update_self]; /-> ⊢ 0 ≤ ∫ (y : Space), … + W y * ψ (update x i y) ^ 2 + … -/ exact b.trans_eq (a.add (.S fun a => Pjy (l a) (fs a) c s i x)).e.symm
  --> B : 0 ≤ ∑ i, (((∑ i_1, ∫ (x : Cf N), DD i i_1 ψ x ^ 2 / 2) + ∫ (x : Cf N), W (x i) * ψ x ^ 2) + ∑ i_1, ∫ (x : Cf N), Pj (f i_1) ψ i x * ψ x)
  have P := sum_le_sum (s:=univ) fun a _ => pauli (l a) (fs a) c s p n
  --> P : ∑ i, ∑ i_1, ∫ (x : Fin N → Space), Pj (f i) ψ i_1 x * ψ x ≤ ∑ i, 2 * ∫ (y : Space), f i y * f i y
  rw [sum_comm,← mul_sum] at P; rw [sum_add_distrib] at B; /-> B : 0 ≤ ∑ x, ((∑ i, ∫ (x_1 : Cf N), DD x i ψ x_1 ^ 2 / 2) + ∫ (x_1 : Cf N), W (x_1 x) * ψ x_1 ^ 2) + ∑ x, ∑ i, ∫ (x_1 : Cf N), Pj (f i) ψ x x_1 * ψ x_1;  P : ∑ y, ∑ x, ∫ (x_1 : Fin N → Space), Pj (f x) ψ y x_1 * ψ x_1 ≤ 2 * ∑ i, ∫ (y : Space), f i y * f i y -/ linarith only [A,B,P]
end Ar
end
end
section
open MeasureTheory Real Numerics
set_option maxHeartbeats 600000
set_option maxRecDepth 10000
noncomputable section
namespace Ar
open Finset
variable {R : ℝ} {v : ℝ → ℝ}
lemma LB.h (h : LB v) (r : 0≤R) : HI (volume.restrict (Set.Ioc 0 R)) v (∫ r in 0..R,v r) := ⟨(h.ii 0 R).1,(intervalIntegral.integral_of_le r).symm⟩
def ind (R : ℝ) (x : Space) : ℝ := if ‖x‖≤R then 1 else 0
lemma ind1 (x) : |ind R x|≤1 := by unfold ind; /-> ⊢ |if ‖x‖ ≤ R then 1 else 0| ≤ 1 -/ split_ifs <;> simp
lemma indL : LB (ind R) := ⟨.ite (measurableSet_le measurable_norm measurable_const) measurable_const measurable_const,_,continuous_const,ind1⟩
lemma inds : HasCompactSupport (ind R) := .intro (isCompact_closedBall 0 R) fun x h => if_neg (by simpa using h)
lemma nrm {r:ℝ} (h : 0<r) (w:Sp) : ‖r•w.1‖=r := by simp [norm_smul,h.le]
lemma polR {f : Space → ℝ} {g : ℝ → ℝ} (r0 : 0≤R) (h : Integrable fun x => ind R x*f x) (e : ∀ r>0,∫ w,r^2*f (r•w.1) ∂sp=g r) : ∫ x,ind R x*f x=∫ r in 0..R,g r := by
  rw [polar h,intervalIntegral.integral_of_le r0,← Set.Ioi_inter_Iic,← setIntegral_indicator measurableSet_Iic]
  --> ⊢ ∫ (r : ℝ) in Set.Ioi 0, ∫ (w : ↑Sp), r ^ 2 * (ind R (r • ↑w) * f (r • ↑w)) ∂sp = ∫ (x : ℝ) in Set.Ioi 0, (Set.Iic R).indicator g x ∂volume
  refine setIntegral_congr_fun measurableSet_Ioi fun r (p:0<r) => ?_
  --> r : ℝ;  p : 0 < r
  --> ⊢ ∫ (w : ↑Sp), r ^ 2 * (ind R (r • ↑w) * f (r • ↑w)) ∂sp = (Set.Iic R).indicator g r
  simp only [ind,nrm p]; /-> ⊢ ∫ (w : ↑Sp), r ^ 2 * ((if r ≤ R then 1 else 0) * f (r • ↑w)) ∂sp = (Set.Iic R).indicator g r -/ by_cases l : r≤R <;> simp [l,e r p]
def fo (R) (F : ℝ → ℝ) (m) (x : Space) := ind R x*(F ‖x‖*Y m (‖x‖⁻¹•x))
lemma foL {F} (h : LB F) (m) : LB (fo R F m) := by
  obtain ⟨C,c⟩ := (isCompact_closedBall 0 1).exists_bound_of_continuousOn (Yc m).continuousOn
  --> C : ℝ;  c : ∀ x ∈ Metric.closedBall 0 1, ‖Y m x‖ ≤ C
  exact indL.mul ((h.comp continuous_norm).mul ⟨by fun_prop,fun _ => C,continuous_const,fun x => c _ (by simp [norm_smul,inv_mul_le_one])⟩)
lemma fo2 {F} (r0 : 0≤R) (h : LB F) (m) : ∫ x,fo R F m x*fo R F m x=∫ r in 0..R,F r*F r*r^2 := by
  have I : Integrable fun x => fo R F m x*fo R F m x := ((foL h m).mul (foL h m)).i inds.mul_right.mul_right
  have e (x) : fo R F m x*fo R F m x=ind R x*(F ‖x‖*Y m (‖x‖⁻¹•x))^2 := by unfold fo ind; /-> ⊢ (if ‖x‖ ≤ R then 1 else 0) * (F ‖x‖ * Y m (‖x‖⁻¹ • x)) * ((if ‖x‖ ≤ R then 1 else 0) * (F ‖x‖ * Y m (‖x‖⁻¹ • x))) = (if ‖x‖ ≤ R then 1 else 0) * (F ‖x‖ * Y m (‖x‖⁻¹ • x)) ^ 2 -/ split_ifs <;> ring
  simp only [e] at I ⊢
  --> I : Integrable (fun x => ind R x * (F ‖x‖ * Y m (‖x‖⁻¹ • x)) ^ 2) volume
  --> ⊢ ∫ (x : Space), ind R x * (F ‖x‖ * Y m (‖x‖⁻¹ • x)) ^ 2 = ∫ (r : ℝ) in 0..R, F r * F r * r ^ 2
  exact polR r0 I fun r p => (((YY m m).mul (F r*F r*r^2)).c (fun w => by rw [nrm p,inv_smul_smul₀ p.ne']; ring) (by simp)).e
lemma ballq (r0 : 0≤R) (vl : LB v) (F : Fin 4 → Fin 3 → ℝ → ℝ) (FL : ∀ m k,LB (F m k)) (ch : ∀ m,Chan R v (el m) (F m)) (c2 : Chan R v 2 0) {u} (d : ContDiff ℝ 1 u)
    (I : Integrable fun x => ind R x*(∑ k,D k u x^2/2+(v ‖x‖-18/‖x‖)*u x^2)) : 0≤(∫ x,ind R x*(∑ k,D k u x^2/2+(v ‖x‖-18/‖x‖)*u x^2))+∑ m,∑ k,(∫ x,fo R (F m k) m x*u x)^2 := by
  have uc := d.continuous
  --> uc : Continuous u
  have dc := d.continuous_fderiv one_ne_zero
  --> dc : Continuous (fderiv ℝ u)
  let a (r:ℝ) (w:Sp) := u (r•w.1)
  let b (r:ℝ) (w:Sp) := fderiv ℝ u (r•w.1) w.1
  let t (r:ℝ) (w:Sp) := ∑ k,(r*fderiv ℝ u (r•w.1) (J k w))^2
  have ab (r w) : HasDerivAt (a · w) (b r w) r := ((d.differentiable one_ne_zero _).hasFDerivAt.comp_hasDerivAt r ((hasDerivAt_id' r).smul_const w.1)).congr_deriv (by simp [b])
  let A (m r) := ∫ w,a r w*Y m w ∂sp
  let B (m r) := ∫ w,b r w*Y m w ∂sp
  have Ac (m) : Continuous (A m) := Sc (by fun_prop)
  have Bc (m) : Continuous (B m) := Sc (by fun_prop)
  have AB (m r) : HasDerivAt (A m) (B m r) r := Sd (fun r w => (ab r w).mul_const (Y m w)) (by fun_prop) (by fun_prop) r
  have Jc (k) : Continuous (J k) := by unfold J; fun_prop
  let g (r) := r^2/2*(∫ w,b r w^2 ∂sp)+1/2*(∫ w,t r w ∂sp)-18*r*(∫ w,a r w^2 ∂sp)+v r*(r^2*∫ w,a r w^2 ∂sp)
  have gL : LB g := .add (.of (by fun_prop)) (vl.mul (.of (by fun_prop)))
  rw [polR (g:=g) r0 I fun r p => by
    --> r : ℝ;  p : r > 0
    --> ⊢ ∫ (w : ↑Sp), r ^ 2 * (∑ k, D k u (r • ↑w) ^ 2 / 2 + (v ‖r • ↑w‖ - 18 / ‖r • ↑w‖) * u (r • ↑w) ^ 2) ∂sp = g r
    have a2 := Si (f:=fun w => a r w^2) (by fun_prop)
    --> a2 : HI sp (fun w => a r w ^ 2) (∫ (x : ↑Sp), a r x ^ 2 ∂sp)
    refine ((((((Si (f:=fun w => b r w^2) (by fun_prop)).mul (r^2/2)).add ((Si (f:=t r) (by fun_prop)).mul (1/2))).sub (a2.mul (18*r))).add ((a2.mul (r^2)).mul (v r))).c (fun w => ?_) rfl).e
    --> w : ↑Sp  ⊢ r ^ 2 / 2 * b r w ^ 2 + 1 / 2 * t r w - 18 * r * a r w ^ 2 + v r * (r ^ 2 * a r w ^ 2) = …
    have e := grad u (r•w.1)
    --> e : ‖r • ↑w‖ ^ 2 * ∑ k, D k u (r • ↑w) ^ 2 = (fderiv ℝ u (r • ↑w)) (r • ↑w) ^ 2 + ∑ k, L k u (r • ↑w) ^ 2
    have j (k) : J k (r•w.1)=r•J k w := by simp [J,smul_sub,mul_smul]
    simp only [nrm p,L,j,map_smul,smul_eq_mul,Fin.sum_univ_three,a,b,t] at e ⊢
    --> e : r ^ 2 * (D 0 u (r • ↑w) ^ 2 + D 1 u (r • ↑w) ^ 2 + D 2 u (r • ↑w) ^ 2) = (r * (fderiv ℝ u (r • ↑w)) ↑w) ^ 2 + ((r * (fderiv ℝ u (r • ↑w)) (J 0 ↑w)) ^ 2 + (r * (fderiv ℝ u (r • ↑w)) (J 1 ↑w)) ^ 2 + (r * (fderiv ℝ u (r • ↑w)) (J 2 ↑w)) ^ 2)
    --> ⊢ r ^ 2 / 2 * (fderiv ℝ u (r • ↑w)) ↑w ^ 2 + 1 / 2 * ((r * (fderiv ℝ u (r • ↑w)) (J 0 ↑w)) ^ 2 + (r * (fderiv ℝ u (r • ↑w)) (J 1 ↑w)) ^ 2 + (r * (fderiv ℝ u (r • ↑w)) (J 2 ↑w)) ^ 2) - 18 * r * u (r • ↑w) ^ 2 + v r * (r ^ 2 * u (r • ↑w) ^ 2) = r ^ 2 * (D 0 u (r • ↑w) ^ 2 / 2 + D 1 u (r • ↑w) ^ 2 / 2 + D 2 u (r • ↑w) ^ 2 / 2 + (v r - 18 / r) * u (r • ↑w) ^ 2)
    linear_combination -e/2+18*r*u (r•w.1)^2*mul_inv_cancel₀ p.ne']
  --> ⊢ 0 ≤ (∫ (r : ℝ) in 0..R, g r) + ∑ m, ∑ k, (∫ (x : Space), fo R (F m k) m x * u x) ^ 2
  have ov (m k) : ∫ x,fo R (F m k) m x*u x=∫ r in 0..R,F m k r*(r^2*A m r) := by
    have I : Integrable fun x => fo R (F m k) m x*u x := ((foL (FL m k) m).mul (.of uc)).i inds.mul_right.mul_right
    simp only [fo,mul_assoc] at I ⊢
    --> I : Integrable (fun x => ind R x * (F m k ‖x‖ * (Y m (‖x‖⁻¹ • x) * u x))) volume
    --> ⊢ ∫ (x : Space), ind R x * (F m k ‖x‖ * (Y m (‖x‖⁻¹ • x) * u x)) = ∫ (r : ℝ) in 0..R, F m k r * (r ^ 2 * A m r)
    refine polR r0 I fun r p => ?_
    --> r : ℝ;  p : r > 0
    --> ⊢ ∫ (w : ↑Sp), r ^ 2 * (F m k ‖r • ↑w‖ * (Y m (‖r • ↑w‖⁻¹ • r • ↑w) * u (r • ↑w))) ∂sp = F m k r * (r ^ 2 * A m r)
    simp only [A,← integral_const_mul,nrm p,inv_smul_smul₀ p.ne',a]; congr 1; funext w; /-> w : ↑Sp  ⊢ r ^ 2 * (F m k r * (Y m ↑w * u (r • ↑w))) = F m k r * (r ^ 2 * (u (r • ↑w) * Y m ↑w)) -/ ring
  let e (l:ℕ) (r u p:ℝ) := r^2*p^2/2+(l*(l+1)/2-18*r)*u^2+v r*(r^2*u^2)
  let z (p:ℝ×Sp) := e 2 p.1 (a p.1 p.2-∑ m,A m p.1*Y m p.2) (b p.1 p.2-∑ m,B m p.1*Y m p.2)
  have zL : LB z := .add (.of (by fun_prop)) ((vl.comp continuous_fst).mul (.of (by fun_prop)))
  have zi : Integrable z ((volume.restrict (Set.Ioc 0 R)).prod sp) := by
    rw [Measure.restrict_prod_eq_prod_univ]; /-> ⊢ Integrable z ((volume.prod sp).restrict (Set.Ioc 0 R ×ˢ Set.univ)) -/ exact (zL.on (isCompact_Icc.prod isCompact_univ)).mono_set (Set.prod_mono Set.Ioc_subset_Icc_self le_rfl)
  have z0 := ((HI.of zi).right (.of_forall fun _ => rfl)).nn fun w => by
    --> w : ↑Sp  ⊢ 0 ≤ ∫ (y : ℝ) in Set.Ioc 0 R, z (y, w)
    have := c2 _ _ (fun r => (ab r w).fun_sub (HasDerivAt.fun_sum (u:=univ) fun m _ => (AB m r).mul_const (Y m w))) (by fun_prop)
    --> this : 0 ≤ (∫ (r : ℝ) in 0..R, r ^ 2 * (b r w - ∑ i, B i r * Y i ↑w) ^ 2 / 2 + (↑2 * (↑2 + 1) / 2 - 18 * r) * (a r w - ∑ i, A i r * Y i ↑w) ^ 2 + v r * (r ^ 2 * (a r w - ∑ i, A i r * Y i ↑w) ^ 2)) + ∑ k, (∫ (r : ℝ) in 0..R, 0 k r * (r ^ 2 * (a r w - ∑ i, A i r * Y i ↑w))) ^ 2
    simpa [intervalIntegral.integral_of_le r0,z,e] using this
  --> z0 : 0 ≤ ∫ (x : ℝ × ↑Sp), z x ∂(volume.restrict (Set.Ioc 0 R)).prod sp
  have eL (m) : LB fun r => e (el m) r (A m r) (B m r) := .add (.of (by fun_prop)) (vl.mul (.of (by fun_prop)))
  have M := ((HI.of zi).left.add (.S fun m => (eL m).h r0)).le (gL.h r0) (.of_forall fun r => by
    --> r : ℝ  ⊢ ∫ (y : ↑Sp), z (r, y) ∂sp + ∑ i, e (el i) r (A i r) (B i r) ≤ g r
    have q := ((((bess (f:=b r) (by fun_prop) (B · r)).mul (r^2/2)).add ((bess (f:=a r) (by fun_prop) (A · r)).mul (3-18*r+v r*r^2))).c (g:=fun w => z (r,w)) (fun w => by simp only [z,e]; push_cast; ring) rfl).e
    --> q : ∫ (x : ↑Sp), z (r, x) ∂sp = r ^ 2 / 2 * (∫ (w : ↑Sp), b r w ^ 2 ∂sp - 2 * ∑ m, B m r * ∫ (w : ↑Sp), b r w * Y m ↑w ∂sp + ∑ m, B m r ^ 2) + (3 - 18 * r + v r * r ^ 2) * (∫ (w : ↑Sp), a r w ^ 2 ∂sp - 2 * ∑ m, A m r * ∫ (w : ↑Sp), a r w * Y m ↑w ∂sp + ∑ m, A m r ^ 2)
    have P := poinc (f:=fun x => u (r•x)) (by fun_prop)
    --> P : 6 * ∫ (w : ↑Sp), u (r • ↑w) ^ 2 ∂sp ≤ ∫ (w : ↑Sp), ∑ k, L k (fun x => u (r • x)) ↑w ^ 2 ∂sp + ∑ m, (6 - ↑(el m) * (↑(el m) + 1)) * (∫ (w : ↑Sp), u (r • ↑w) * Y m ↑w ∂sp) ^ 2
    have l (k x) : L k (fun x => u (r•x)) x=r*fderiv ℝ u (r•x) (J k x) := by
      unfold L; erw [((d.differentiable one_ne_zero _).hasFDerivAt.comp x ((hasFDerivAt_id (𝕜:=ℝ) x).const_smul r)).fderiv]; /-> ⊢ (fderiv ℝ u ((r • id) x) ∘SL (r • ContinuousLinearMap.id ℝ Space)) (J k x) = r * (fderiv ℝ u (r • x)) (J k x) -/ simp
    rw [q]; simp only [l] at P
    --> P : 6 * ∫ (w : ↑Sp), u (r • ↑w) ^ 2 ∂sp ≤ ∫ (w : ↑Sp), ∑ x, (r * (fderiv ℝ u (r • ↑w)) (J x ↑w)) ^ 2 ∂sp + …
    --> ⊢ r ^ 2 / 2 * (∫ (w : ↑Sp), b r w ^ 2 ∂sp - 2 * ∑ m, B m r * ∫ (w : ↑Sp), b r w * Y m ↑w ∂sp + ∑ m, B m r ^ 2) + (3 - 18 * r + v r * r ^ 2) * (∫ (w : ↑Sp), a r w ^ 2 ∂sp - 2 * ∑ m, A m r * ∫ (w : ↑Sp), a r w * Y m ↑w ∂sp + ∑ m, A m r ^ 2) + ∑ i, e (el i) r (A i r) (B i r) ≤ g r
    simp only [Fin.sum_univ_four,g,e,A,B,a,t,show el 0=0 from rfl,show el 1=1 from rfl,show el 2=1 from rfl,show el 3=1 from rfl] at P ⊢
    --> P : 6 * ∫ (w : ↑Sp), u (r • ↑w) ^ 2 ∂sp ≤ … + ((6 - ↑0 * (↑0 + 1)) * (∫ (w : ↑Sp), u (r • ↑w) * Y 0 ↑w ∂sp) ^ 2 + (6 - ↑1 * (↑1 + 1)) * (∫ (w : ↑Sp), u (r • ↑w) * Y 1 ↑w ∂sp) ^ 2 + (6 - ↑1 * (↑1 + 1)) * (∫ (w : ↑Sp), u (r • ↑w) * Y 2 ↑w ∂sp) ^ 2 + (6 - ↑1 * (↑1 + 1)) * (∫ (w : ↑Sp), u (r • ↑w) * Y 3 ↑w ∂sp) ^ 2)
    --> ⊢ (long)
    push_cast at P ⊢; /-> P : 6 * ∫ (w : ↑Sp), u (r • ↑w) ^ 2 ∂sp ≤ … + ((6 - 0 * (0 + 1)) * … + (6 - 1 * (1 + 1)) * … + (6 - 1 * (1 + 1)) * … + (6 - 1 * (1 + 1)) * …)  ⊢ (long) -/ linarith only [P])
  --> M : ∫ (x : ℝ × ↑Sp), z x ∂(volume.restrict (Set.Ioc 0 R)).prod sp + ∑ i, ∫ (r : ℝ) in 0..R, e (el i) r (A i r) (B i r) ≤ ∫ (r : ℝ) in 0..R, g r
  have C := sum_nonneg (s:=univ) fun m _ => ch m _ _ (AB m) (Bc m)
  --> C : 0 ≤ ∑ i, ((∫ (r : ℝ) in 0..R, r ^ 2 * B i r ^ 2 / 2 + (↑(el i) * (↑(el i) + 1) / 2 - 18 * r) * A i r ^ 2 + v r * (r ^ 2 * A i r ^ 2)) + ∑ k, (∫ (r : ℝ) in 0..R, F i k r * (r ^ 2 * A i r)) ^ 2)
  rw [sum_add_distrib] at C; simp only [ov]; simp only [e] at M; linarith only [M,C,z0]
lemma far {A B x} (n : A≠B) : 7.1004-‖x-X A‖≤‖x-X B‖ := by linarith [Xd A B n,norm_sub_le_norm_sub_add_norm_sub (X A) x (X B),norm_sub_rev x (X A)]
lemma ind0 (r : R<3.5502) {A B x} (h : ‖x-X A‖≤R) (n : B≠A) : ind R (x-X B)=0 := if_neg (by linarith [far (x:=x) n.symm])
def WW (R) (v : ℝ → ℝ) (x) := ∑ A,ind R (x-X A)*(v ‖x-X A‖-18/‖x-X A‖)
lemma indi {f : Space → ℝ} (h : Integrable f) (a) : Integrable fun x => ind R (x-a)*f x := h.bdd_mul (indL.comp (continuous_sub_right a)).m.aestronglyMeasurable (.of_forall fun _ => ind1 _)
lemma indt (a) : HasCompactSupport fun x => ind R (x-a) := inds.comp_homeomorph (Homeomorph.subRight a)
lemma Wi (vl : LB v) (a) : Integrable fun x => G 1 0 x*(ind R (x-a)*(v ‖x-a‖-18/‖x-a‖)) :=
  (((HI.of ((((indL (R:=R).mul (vl.comp continuous_norm)).comp (continuous_sub_right a)).mul (.of Gc)).i (indt a).mul_right.mul_right)).sub (.of (indi (R:=R) ((GC one_pos 0 a).mul 18).i a))).c (fun x => by ring) rfl).i
lemma onebody (r0 : 0≤R) (r1 : R<3.5502) (vl : LB v) (F : Fin 4 → Fin 3 → ℝ → ℝ) (FL : ∀ m k,LB (F m k)) (ch : ∀ m,Chan R v (el m) (F m)) (c2 : Chan R v 2 0) (u) (d : ContDiff ℝ 1 u) (s : HasCompactSupport u) :
    ∃ e,HI volume (fun x => ∑ k,D k u x^2/2+WW R v x*u x^2) e ∧ 0≤e+∑ a:Fin 13×Fin 4×Fin 3,(∫ x,fo R (F a.2.1 a.2.2) a.2.1 (x-X a.1)*u x)^2 := by
  have K : Integrable fun x => ∑ k,D k u x^2/2 := integrable_finset_sum _ fun k _ => by
    --> k : Fin 3;  x✝ : k ∈ univ  ⊢ Integrable (fun x => D k u x ^ 2 / 2) volume
    have a : Continuous (D k u) := (d.continuous_fderiv (by simp)).clm_apply continuous_const
    simp only [sq]; /-> ⊢ Integrable (fun x => D k u x * D k u x / 2) volume -/ exact ((a.mul a).integrable_of_hasCompactSupport (s.fderiv_apply ℝ _).mul_right).div_const 2
  have V (A) := wint (Wi (R:=R) vl (X A)) Gc G1 d.continuous s
  --> V : ∀ (A : Fin 13), Integrable (fun x => ind R (x - X A) * (v ‖x - X A‖ - 18 / ‖x - X A‖) * u x ^ 2) volume
  have T := ((HI.of K).add (.S fun A => .of (V A))).c (g:=fun x => ∑ k,D k u x^2/2+WW R v x*u x^2) (fun x => by rw [WW,sum_mul]) rfl
  --> T : HI volume (fun x => ∑ k, D k u x ^ 2 / 2 + WW R v x * u x ^ 2) ((∫ (x : Space), ∑ k, D k u x ^ 2 / 2) + ∑ i, ∫ (x : Space), ind R (x - X i) * (v ‖x - X i‖ - 18 / ‖x - X i‖) * u x ^ 2)
  have H (A) : Integrable fun x => ind R (x-X A)*(∑ k,D k u x^2/2+(v ‖x-X A‖-18/‖x-X A‖)*u x^2) := (((HI.of (indi (R:=R) K (X A))).add (.of (V A))).c (fun _ => by ring) rfl).i
  have M := (HI.S fun A => .of (H A)).le T (.of_forall fun x => by
    --> x : Space
    --> ⊢ ∑ i, ind R (x - X i) * (∑ k, D k u x ^ 2 / 2 + (v ‖x - X i‖ - 18 / ‖x - X i‖) * u x ^ 2) ≤ …
    have : ∑ A,ind R (x-X A)≤1 := by
      by_cases! h : ∃ A,‖x-X A‖≤R
      --> h : ∃ A, ‖x - X A‖ ≤ R
      · obtain ⟨A,h⟩ := h; rw [Fintype.sum_eq_single A fun B n => ind0 r1 h n]; /-> A : Fin 13;  h : ‖x - X A‖ ≤ R  ⊢ ind R (x - X A) ≤ 1 -/ exact (le_abs_self _).trans (ind1 _)
      --> h : ∀ (A : Fin 13), R < ‖x - X A‖
      · simp [ind,(h _).not_ge]
    simp only [mul_add,sum_add_distrib,← mul_assoc,← sum_mul,WW,add_le_add_iff_right]
    --> ⊢ (∑ i, ind R (x - X i)) * ∑ k, D k u x ^ 2 / 2 ≤ ∑ k, D k u x ^ 2 / 2
    exact mul_le_of_le_one_left (by positivity) this)
  --> M : ∑ i, ∫ (x : Space), ind R (x - X i) * (∑ k, D k u x ^ 2 / 2 + (v ‖x - X i‖ - 18 / ‖x - X i‖) * u x ^ 2) ≤ (∫ (x : Space), ∑ k, D k u x ^ 2 / 2) + ∑ i, ∫ (x : Space), ind R (x - X i) * (v ‖x - X i‖ - 18 / ‖x - X i‖) * u x ^ 2
  refine ⟨_,T,le_trans ?_ (add_le_add M le_rfl)⟩
  --> ⊢ 0 ≤ (∑ i, ∫ (x : Space), ind R (x - X i) * (∑ k, D k u x ^ 2 / 2 + (v ‖x - X i‖ - 18 / ‖x - X i‖) * u x ^ 2)) + …
  simp only [Fintype.sum_prod_type]; rw [← sum_add_distrib]; refine sum_nonneg fun A _ => ?_
  --> A : Fin 13;  x✝ : A ∈ univ
  --> ⊢ 0 ≤ (∫ (x : Space), ind R (x - X A) * (∑ k, D k u x ^ 2 / 2 + (v ‖x - X A‖ - 18 / ‖x - X A‖) * u x ^ 2)) + ∑ x, ∑ x_1, (∫ (x_2 : Space), fo R (F x x_1) x (x_2 - X A) * u x_2) ^ 2
  have e (k x) : D k (fun x => u (x+X A)) x=D k u (x+X A) := by simp only [D,fderiv_comp_add_right]
  refine (ballq r0 vl F FL ch c2 (u:=fun x => u (x+X A)) (by fun_prop) (by simpa only [e,add_sub_cancel_right] using (H A).comp_add_right (X A))).trans_eq (Eq.symm ?_)
  --> ⊢ … = (∫ (x : Space), ind R x * (∑ k, D k (fun x => u (x + X A)) x ^ 2 / 2 + (v ‖x‖ - 18 / ‖x‖) * u (x + X A) ^ 2)) + ∑ m, ∑ k, (∫ (x : Space), fo R (F m k) m x * u (x + X A)) ^ 2
  refine congrArg₂ (·+·) ?_ ?_ <;> sc <;> rw [← integral_add_right_eq_self _ (X A)] <;> simp only [e,add_sub_cancel_right]
end Ar
end
end
section
open MeasureTheory Real Numerics
set_option maxHeartbeats 600000
set_option maxRecDepth 10000
noncomputable section
namespace Ar
open Finset
@[reducible] def sqm (Z : ℝ) (z : 0<Z) (n : ℕ) (a b : ℕ → ℝ) (h : ∀ i<n,0<b i) (c : ℝ) (c0 : 0<c) (e : c=∑ i∈range n,∑ j∈range n,a i*a j*√(π*(1/(b i+b j)))^3) : Mix Z where
  I := Fin n×Fin n
  m i := Z/c*(a i.1*a i.2*√(π*(1/(b i.1+b i.2)))^3)
  s i := 1/(b i.1+b i.2)
  p i := one_div_pos.2 (add_pos (h _ i.1.2) (h _ i.2.2))
  z := by simp only [sum_range] at e; rw [← mul_sum,Fintype.sum_prod_type,← e]; /-> e : c = ∑ i, ∑ i_1, a ↑i * a ↑i_1 * √(π * (1 / (b ↑i + b ↑i_1))) ^ 3  ⊢ Z / c * c = Z -/ field_simp
  n q _ := by
    --> ⊢ 0 ≤ ∑ i, Z / c * (a ↑i.1 * a ↑i.2 * √(π * (1 / (b ↑i.1 + b ↑i.2))) ^ 3) * ga (1 / (b ↑i.1 + b ↑i.2)) q
    refine le_of_le_of_eq (b:=Z/c*(∑ i:Fin n,a i*exp (-q*b i))^2) (by positivity) ?_
    --> ⊢ Z / c * (∑ i, a ↑i * rexp (-q * b ↑i)) ^ 2 = …
    rw [sq,sum_mul_sum,Fintype.sum_prod_type]; simp only [mul_sum]
    --> ⊢ ∑ x, ∑ i, Z / c * (a ↑x * rexp (-q * b ↑x) * (a ↑i * rexp (-q * b ↑i))) = ∑ x, ∑ x_1, Z / c * (a ↑x * a ↑x_1 * √(π * (1 / (b ↑x + b ↑x_1))) ^ 3) * ga (1 / (b ↑x + b ↑x_1)) q
    refine sum_congr rfl fun i _ => sum_congr rfl fun j _ => ?_
    --> i : Fin n;  x✝¹ : i ∈ univ;  j : Fin n;  x✝ : j ∈ univ
    --> ⊢ Z / c * (a ↑i * rexp (-q * b ↑i) * (a ↑j * rexp (-q * b ↑j))) = Z / c * (a ↑i * a ↑j * √(π * (1 / (b ↑i + b ↑j))) ^ 3) * ga (1 / (b ↑i + b ↑j)) q
    have := h _ i.2; have := h _ j.2
    --> this✝ : 0 < b ↑i;  this : 0 < b ↑j
    rw [ga,div_div_eq_mul_div,div_one,mul_add,exp_add]; /-> ⊢ … = … * (rexp (-q * b ↑i) * rexp (-q * b ↑j) / √(π * (1 / (b ↑i + b ↑j))) ^ 3) -/ field_simp
lemma index (n) (rs : ∀ j<n,rad j<rad (j+1)) : ∃ ix:ℝ → ℕ,Measurable ix ∧ (∀ x,ix x≤n) ∧ (∀ x j,x≤rad (j+1) → ix x≤j) ∧ ∀ x,ix x<n → x≤rad (ix x+1) := by
  have e (x) : ∃ j,x≤rad (j+1) ∨ j=n := ⟨n,.inr rfl⟩
  exact ⟨fun x => Nat.find (e x),measurable_find e fun j => measurableSet_Iic.union (.const _),fun x => Nat.find_le (.inr rfl),fun x j h => Nat.find_le (.inl h),fun x h => (Nat.find_spec (e x)).resolve_right h.ne⟩
lemma lower (h : Facts) {ψ} (S : (molecule 234 117 nuclei).IsState ψ) : 234*mu-13*sself/2-26*(cost 0+3*cost 1)≤(molecule 234 117 nuclei).energy ψ := by
  obtain ⟨s1,m1,s2,m2,⟨r0,r1,r2,v0,out⟩,rs,hc,h0,hn,g0,-⟩ := h
  --> s1 : ∀ i < 10, 0 < sb i;  m1 : ∀ b < 501, ∀ i < 8, 0 < me b i;  s2 : 0 < sn;  m2 : ∀ b < 501, 0 < mn b
  --> r0 : 0 < rad 0;  r1 : rad 0 ≤ 1e-3;  r2 : rad 2000000 < 3.5502;  v0 : 0 ≤ vv 0
  --> out : mu ≤ 13 * tail 500 (rad 2000000) - mself 500 / 2;  rs : ∀ j < 2000000, rad j < rad (j + 1)
  --> hc : ∀ l < 3, ∀ j < 2000000, ∀ e < 2, psd 5 fun a b => cell l j e a b
  --> h0 : ∀ l < 3, 10 * rad 0 ^ 2 ≤ st l 0 0 0
  --> hn : ∀ l < 3, psd 4 fun a b => ↑(if a = b ∧ 0 < a then 1 else 0) - st l 2000000 a b
  --> g0 : ∀ p < 20000, ∀ k < 3, gg 2 p k = 0
  obtain ⟨n,en⟩ : ∃ n,2000000=n := ⟨_,rfl⟩
  have cs (l) : cost l=∑ k:Fin 3,∑ j∈range n,gg l (j/100) k^2*(1/rad j-1/rad (j+1)) := by unfold cost; /-> ⊢ ∑ k ∈ range 3, ∑ j ∈ range 2000000, gg l (j / 100) k ^ 2 * (1 / rad j - 1 / rad (j + 1)) = … -/ rw [en,sum_range]
  rw [en] at r2 out rs hc hn
  --> hn : ∀ l < 3, psd 4 fun a b => ↑(if a = b ∧ 0 < a then 1 else 0) - st l n a b
  --> hc : ∀ l < 3, ∀ j < n, ∀ e < 2, psd 5 fun a b => cell l j e a b;  rs : ∀ j < n, rad j < rad (j + 1)
  --> out : mu ≤ 13 * tail 500 (rad n) - mself 500 / 2;  r2 : rad n < 3.5502
  have rm {i j} (a:i≤j) (b:j≤n) : rad i≤rad j := by
    induction j,a using Nat.le_induction with
    --> b : i ≤ n  ⊢ rad i ≤ rad i
    | base => rfl
    --> ih : j ≤ n → rad i ≤ rad j;  b : j + 1 ≤ n  ⊢ rad i ≤ rad (j + 1)
    | succ j _ ih => exact (ih (by omega)).trans (rs j b).le
  have R0 := r0.trans_le (rm n.zero_le le_rfl)
  --> R0 : 0 < rad n
  obtain ⟨ix,im,ib,il,iu⟩ := index n rs
  --> ix : ℝ → ℕ;  im : Measurable ix;  ib : ∀ (x : ℝ), ix x ≤ n
  --> il : ∀ (x : ℝ) (j : ℕ), x ≤ rad (j + 1) → ix x ≤ j;  iu : ∀ (x : ℝ), ix x < n → x ≤ rad (ix x + 1)
  have i0 (x) (h:x≤rad 0) : ix x=0 := Nat.le_zero.1 (il x 0 (h.trans (rs 0 (by omega)).le))
  have ie (j) (h:j<n) (x) (m:x∈Set.Ioo (rad j) (rad (j+1))) : ix x=j := by
    have := il x j m.2.le
    --> this : ix x ≤ j
    by_contra e; /-> e : ¬ix x = j  ⊢ False -/ exact m.1.not_ge ((iu x (by omega)).trans (rm (by omega) h.le))
  choose! F FL FN FC using fun l (h:l<3) => chan n l ix im ib i0 ie r0 r1 v0 rs (hc l h) (h0 l h) (hn l h)
  --> F : ℕ → Fin 3 → ℝ → ℝ;  FL : ∀ l < 3, ∀ (k : Fin 3), LB (F l k)
  --> FN : ∀ l < 3, ∀ (k : Fin 3), ∫ (r : ℝ) in 0..rad n, F l k r * F l k r * r ^ 2 = ∑ j ∈ range n, gg l (j / 100) ↑k ^ 2 * (1 / rad j - 1 / rad (j + 1))
  --> FC : ∀ l < 3, Chan (rad n) (fun x => vv (ix x / 100)) l (F l)
  have vl := stepLB im ib fun j => vv (j/100)
  --> vl : LB fun x => vv (ix x / 100)
  set v := fun x => vv (ix x/100)
  have e3 (m) : el m<3 := by unfold el; /-> ⊢ (if m = 0 then 0 else 1) < 3 -/ split_ifs <;> omega
  have c2 : Chan (rad n) v 2 0 := fun u p a b => by
    --> u p : ℝ → ℝ;  a : ∀ (x : ℝ), HasDerivAt u (p x) x;  b : Continuous p
    --> ⊢ 0 ≤ (∫ (r : ℝ) in 0..rad n, r ^ 2 * p r ^ 2 / 2 + (↑2 * (↑2 + 1) / 2 - 18 * r) * u r ^ 2 + v r * (r ^ 2 * u r ^ 2)) + ∑ k, (∫ (r : ℝ) in 0..rad n, 0 k r * (r ^ 2 * u r)) ^ 2
    have z (k) : ∫ r in 0..rad n,F 2 k r*(r^2*u r)=0 := by
      have e := FN 2 (by omega) k
      --> e : ∫ (r : ℝ) in 0..rad n, F 2 k r * F 2 k r * r ^ 2 = ∑ j ∈ range n, gg 2 (j / 100) ↑k ^ 2 * (1 / rad j - 1 / rad (j + 1))
      have l := FL 2 (by omega) k
      --> l : LB (F 2 k)
      rw [sum_eq_zero fun j m => by rw [g0 _ (by have := mem_range.1 m; omega) k k.2]; simp] at e
      --> e : ∫ (r : ℝ) in 0..rad n, F 2 k r * F 2 k r * r ^ 2 = 0
      rw [intervalIntegral.integral_of_le R0.le] at e ⊢
      --> e : ∫ (x : ℝ) in Set.Ioc 0 (rad n), F 2 k x * F 2 k x * x ^ 2 ∂volume = 0
      --> ⊢ ∫ (x : ℝ) in Set.Ioc 0 (rad n), F 2 k x * (x ^ 2 * u x) ∂volume = 0
      refine integral_eq_zero_of_ae (((integral_eq_zero_iff_of_nonneg (fun r => mul_nonneg (mul_self_nonneg _) (sq_nonneg r)) (((l.mul l).mul (.of (continuous_pow 2))).h R0.le).i).1 e).mono fun r h => ?_)
      --> r : ℝ;  h : (fun r => F 2 k r * F 2 k r * r ^ 2) r = 0 r
      --> ⊢ (fun x => F 2 k x * (x ^ 2 * u x)) r = 0 r
      simp at h; /-> h : F 2 k r = 0 ∨ r = 0 -/ rcases h with h|h <;> simp [h]
    simpa [z] using FC 2 (by omega) u p a b
  let σ := sqm 18 (by norm_num) 10 sa sb s1 sn s2 rfl
  have mk (b) (h:b<501) : ∃ M:Mix 1,(∀ q,pot b q=(M.mul σ).V q) ∧ mself b=(M.mul M).V 0 := by
    refine ⟨sqm 1 one_pos 8 (ma b) (me b) (m1 b h) (mn b) (m2 b h) rfl,fun q => ?_,?_⟩
    --> q : ℝ  ⊢ pot b q = ((sqm 1 ⋯ 8 (ma b) (me b) ⋯ (mn b) ⋯ ⋯).mul σ).V q
    · have e (c w) := twos 10 (fun k l => c*sm k l*ph (w+sw k l) q) fun i _ j _ => by simp only [sm,sw,add_comm (sb i),mul_comm (sa i)]
      --> e : ∀ (c w : ℝ), ∑ i ∈ range 10, ∑ j ∈ range (i + 1), two i j * (c * sm i j * ph (w + sw i j) q) = ∑ i ∈ range 10, ∑ j ∈ range 10, c * sm i j * ph (w + sw i j) q
      simp only [pot,pfe,e]
      --> ⊢ ∑ x ∈ range 8, ∑ x_1 ∈ range (x + 1), two x x_1 * ∑ i ∈ range 10, ∑ j ∈ range 10, mm b x x_1 * sm i j * ph (mw b x x_1 + sw i j) q = …
      rw [twos _ _ fun i _ j _ => by simp only [mm,mw,add_comm (me b i),mul_comm (ma b i)]]
      --> ⊢ ∑ i ∈ range 8, ∑ j ∈ range 8, ∑ i_1 ∈ range 10, ∑ j_1 ∈ range 10, mm b i j * sm i_1 j_1 * ph (mw b i j + sw i_1 j_1) q = …
      simp only [Mix.V,σ,Fintype.sum_prod_type,sum_range,mm,mw,sm,sw]
    --> ⊢ mself b = ((sqm 1 ⋯ 8 (ma b) (me b) ⋯ (mn b) ⋯ ⋯).mul (sqm 1 ⋯ 8 (ma b) (me b) ⋯ (mn b) ⋯ ⋯)).V 0
    · simp only [Mix.V,mself,Fintype.sum_prod_type,sum_range,mm,mw]
  have ss : sself=(σ.mul σ).V 0 := by simp only [Mix.V,σ,sself,Fintype.sum_prod_type,sum_range,sm,sw]
  clear_value σ
  have pt (x) : ∃ M:Mix 1,WW (rad n) v x+mu≤∑ A,(M.mul σ).V (‖x-X A‖^2)-(M.mul M).V 0/2-U x := by
    simp only [U,mul_sum,mul_one_div]
    --> ⊢ ∃ M, WW (rad n) v x + mu ≤ ∑ A, (M.mul σ).V (‖x - X A‖ ^ 2) - (M.mul M).V 0 / 2 - ∑ x_1, 18 / ‖x - X x_1‖
    by_cases! h : ∃ A,‖x-X A‖≤rad n
    --> h : ∃ A, ‖x - X A‖ ≤ rad n
    · obtain ⟨A,h⟩ := h
      --> A : Fin 13;  h : ‖x - X A‖ ≤ rad n
      rw [WW,Fintype.sum_eq_single A fun B e => by rw [ind0 r2 h e,zero_mul],ind,if_pos h]
      --> ⊢ ∃ M, 1 * (v ‖x - X A‖ - 18 / ‖x - X A‖) + mu ≤ …
      have a := il ‖x-X A‖ (n-1) (by rwa [Nat.sub_add_cancel (by omega)])
      --> a : ix ‖x - X A‖ ≤ n - 1
      have b := iu ‖x-X A‖ (by omega)
      --> b : ‖x - X A‖ ≤ rad (ix ‖x - X A‖ + 1)
      simp only [v]; generalize ix ‖x-X A‖=j at a b
      --> j : ℕ;  a : j ≤ n - 1;  b : ‖x - X A‖ ≤ rad (j + 1)
      --> ⊢ ∃ M, 1 * (vv (j / 100) - 18 / ‖x - X A‖) + mu ≤ …
      obtain ⟨M,p,s⟩ := mk (j/100/40) (by omega)
      --> M : Mix 1;  p : ∀ (q : ℝ), pot (j / 100 / 40) q = (M.mul σ).V q
      --> s : mself (j / 100 / 40) = (M.mul M).V 0
      use M
      --> ⊢ 1 * (vv (j / 100) - 18 / ‖x - X A‖) + mu ≤ ∑ A, (M.mul σ).V (‖x - X A‖ ^ 2) - (M.mul M).V 0 / 2 - ∑ x_1, 18 / ‖x - X x_1‖
      have c := (M.mul σ).anti (norm_nonneg _) (b.trans (rm (j:=(j/100+1)*100) (by omega) (by omega)))
      --> c : (M.mul σ).V (rad ((j / 100 + 1) * 100) ^ 2) ≤ (M.mul σ).V (‖x - X A‖ ^ 2)
      have d := b.trans (rm (j:=(j/100/40+1)*4000) (by omega) (by omega))
      --> d : ‖x - X A‖ ≤ rad ((j / 100 / 40 + 1) * 4000)
      have e := rm (i:=(j/100/40+1)*4000) (by omega) le_rfl
      --> e : rad ((j / 100 / 40 + 1) * 4000) ≤ rad n
      have f := sum_le_sum (s:=univ.erase A) fun B m => (M.mul σ).tm (q:=7.1004-rad ((j/100/40+1)*4000)) (t:=‖x-X B‖) (by linarith only [e,r2]) (by linarith only [d,far (x:=x) (ne_of_mem_erase m).symm])
      --> f : ∑ i ∈ univ.erase A, ((M.mul σ).V ((7.1004 - rad ((j / 100 / 40 + 1) * 4000)) ^ 2) - 1 * 18 / (7.1004 - rad ((j / 100 / 40 + 1) * 4000))) ≤ ∑ i ∈ univ.erase A, ((M.mul σ).V (‖x - X i‖ ^ 2) - 1 * 18 / ‖x - X i‖)
      rw [sum_const] at f; simp at f
      --> f : 12 * (… - 18 / …) ≤ ∑ x_1, (M.mul σ).V (‖x - X x_1‖ ^ 2) - (M.mul σ).V (‖x - X A‖ ^ 2) - (∑ x_1, 18 / ‖x - X x_1‖ - 18 / ‖x - X A‖)
      simp only [vv,rest,tail,p,s]; /-> ⊢ 1 * ((M.mul σ).V (rad ((j / 100 + 1) * 100) ^ 2) + (12 * ((M.mul σ).V ((7.1004 - rad ((j / 100 / 40 + 1) * 4000)) ^ 2) - 18 / (7.1004 - rad ((j / 100 / 40 + 1) * 4000))) - (M.mul M).V 0 / 2 - mu) - 18 / ‖x - X A‖) + mu ≤ … -/ linarith only [f,c]
    --> h : ∀ (A : Fin 13), rad n < ‖x - X A‖
    · obtain ⟨M,p,s⟩ := mk 500 (by omega)
      --> M : Mix 1;  p : ∀ (q : ℝ), pot 500 q = (M.mul σ).V q;  s : mself 500 = (M.mul M).V 0
      use M
      --> ⊢ WW (rad n) v x + mu ≤ ∑ A, (M.mul σ).V (‖x - X A‖ ^ 2) - (M.mul M).V 0 / 2 - ∑ x_1, 18 / ‖x - X x_1‖
      have f := sum_le_sum (s:=univ) fun B _ => (M.mul σ).tm R0 (h B).le
      --> f : ∑ i, ((M.mul σ).V (rad n ^ 2) - 1 * 18 / rad n) ≤ ∑ i, ((M.mul σ).V (‖x - X i‖ ^ 2) - 1 * 18 / ‖x - X i‖)
      simp at f; simp only [tail,p,s] at out; simp [WW,ind,(h _).not_ge]; /-> f : 13 * (M.mul σ).V (rad n ^ 2) ≤ ∑ x_1, (M.mul σ).V (‖x - X x_1‖ ^ 2) - ∑ x_1, 18 / ‖x - X x_1‖ + 13 * (18 / rad n);  out : mu ≤ 13 * ((M.mul σ).V (rad n ^ 2) - 18 / rad n) - (M.mul M).V 0 / 2  ⊢ mu ≤ ∑ A, (M.mul σ).V (‖x - X A‖ ^ 2) - (M.mul M).V 0 / 2 - ∑ x_1, 18 / ‖x - X x_1‖ -/ linarith only [f,out]
  choose M hM using pt
  --> M : Space → Mix 1
  --> hM : ∀ (x : Space), WW (rad n) v x + mu ≤ ∑ A, ((M x).mul σ).V (‖x - X A‖ ^ 2) - ((M x).mul (M x)).V 0 / 2 - U x
  refine le_trans (le_of_eq ?_) (many (fun (a:Fin 13×Fin 4×Fin 3) x => fo (rad n) (F (el a.2.1) a.2.2) a.2.1 (x-X a.1)) (fun a => (foL (FL _ (e3 _) _) _).comp (continuous_sub_right _)) (fun a => (indt _).mul_right) (WW (rad n) v) (by simp only [WW,mul_sum]; /-> ⊢ Integrable (fun x => ∑ i, G 1 0 x * (ind (rad n) (x - X i) * (v ‖x - X i‖ - 18 / ‖x - X i‖))) volume -/ exact integrable_finset_sum _ fun A _ => Wi vl _)
    (onebody R0.le r2 vl (fun m => F (el m)) (fun m => FL _ (e3 m)) (fun m => FC _ (e3 m)) c2) (234*mu-13*sself/2) (fun x e => ?_) S)
  --> ⊢ … = 234 * mu - 13 * sself / 2 - 2 * ∑ a, ∫ (x : Space), fo (rad n) (F (el a.2.1) a.2.2) a.2.1 (x - X a.1) * fo (rad n) (F (el a.2.1) a.2.2) a.2.1 (x - X a.1)
  · have e (m k A) : ∫ x,fo (rad n) (F (el m) k) m (x-X A)*fo (rad n) (F (el m) k) m (x-X A)=_ := (integral_sub_right_eq_self (fun x => fo (rad n) (F (el m) k) m x*fo (rad n) (F (el m) k) m x) _).trans ((fo2 R0.le (FL _ (e3 m) k) m).trans (FN _ (e3 m) k))
    --> e : ∀ (m : Fin 4) (k : Fin 3) (A : Fin 13), ∫ (x : Space), fo (rad n) (F (el m) k) m (x - X A) * fo (rad n) (F (el m) k) m (x - X A) = ∑ j ∈ range n, gg (el m) (j / 100) ↑k ^ 2 * (1 / rad j - 1 / rad (j + 1))
    simp only [Fintype.sum_prod_type,e,← cs]; generalize cost=c; simp [Fin.sum_univ_four,el]; /-> c : ℕ → ℝ  ⊢ 26 * (c 0 + 3 * c 1) = 2 * (13 * c 0 + 13 * c 1 + 13 * c 1 + 13 * c 1) -/ ring
  --> x : Cf 234;  e : ∀ (i j : Fin 234), i ≠ j → x i ≠ x j
  --> ⊢ ∑ i, WW (rad n) v (x i) + (234 * mu - 13 * sself / 2) ≤ coulomb nuclei x + nuclearRepulsion nuclei
  · have a := onsager x e (fun i => M (x i)) σ
    --> a : ∑ i, (∑ A, ((M (x i)).mul σ).V (‖x i - X A‖ ^ 2) - ((M (x i)).mul (M (x i))).V 0 / 2 - U (x i)) - 13 * (σ.mul σ).V 0 / 2 ≤ coulomb nuclei x + nuclearRepulsion nuclei
    have b := sum_le_sum (s:=univ) fun i _ => hM (x i)
    --> b : ∑ i, (WW (rad n) v (x i) + mu) ≤ ∑ i, (∑ A, ((M (x i)).mul σ).V (‖x i - X A‖ ^ 2) - ((M (x i)).mul (M (x i))).V 0 / 2 - U (x i))
    rw [sum_add_distrib,sum_const,card_univ,Fintype.card_fin,nsmul_eq_mul] at b; push_cast at b; /-> b : ∑ x_1, WW (rad n) v (x x_1) + 234 * mu ≤ … -/ linarith only [a,b,ss]
end Ar
end
end

open Ar Numerics in
lemma nrep_eq : nuclearRepulsion nuclei=(∑ A∈Finset.range 13,∑ B∈Finset.range 13,if ¬A=B then (18.0:ℝ)*18.0/Real.sqrt (∑ k∈Finset.range 3,(nuc A k-nuc B k)^2) else 0)/2 := by
  rw [nucl,nrep]; simp only [Finset.sum_range,Fin.val_inj]
  --> ⊢ (∑ i, ∑ j, 18 * 18 / ‖X i - X j‖) / 2 = (∑ x, ∑ x_1, if ¬x = x_1 then 18.0 * 18.0 / √(∑ i, (nuc ↑x ↑i - nuc ↑x_1 ↑i) ^ 2) else 0) / 2
  refine congrArg (·/(2:ℝ)) (Finset.sum_congr rfl fun A _ => Finset.sum_congr rfl fun B _ => ?_)
  --> A : Fin 13;  x✝¹ : A ∈ Finset.univ;  B : Fin 13;  x✝ : B ∈ Finset.univ
  --> ⊢ 18 * 18 / ‖X A - X B‖ = if ¬A = B then 18.0 * 18.0 / √(∑ i, (nuc ↑A ↑i - nuc ↑B ↑i) ^ 2) else 0
  by_cases h : A=B
  --> h : A = B
  · simp [h]
  --> h : ¬A = B
  · norm_num [h,EuclideanSpace.norm_eq,X]

theorem main : Facts → Claim (-7173.4495) ∧ ¬Claim (-6844.3749) := by
  intro h
  --> h : Facts
  have ⟨_,_,_,_,_,_,_,_,_,_,lo,w,g,l,p,k,z,_⟩ := h
  --> left✝⁹ : ∀ i < 10, 0 < Numerics.sb i;  left✝⁸ : ∀ b < 501, ∀ i < 8, 0 < Numerics.me b i
  --> left✝⁷ : 0 < Numerics.sn;  left✝⁶ : ∀ b < 501, 0 < Numerics.mn b
  --> left✝⁵ : 0 < Numerics.rad 0 ∧ Numerics.rad 0 ≤ 1e-3 ∧ Numerics.rad 2000000 < 3.5502 ∧ 0 ≤ Numerics.vv 0 ∧ Numerics.mu ≤ 13 * Numerics.tail 500 (Numerics.rad 2000000) - Numerics.mself 500 / 2
  --> left✝⁴ : ∀ j < 2000000, Numerics.rad j < Numerics.rad (j + 1)
  --> left✝³ : ∀ l < 3, ∀ j < 2000000, ∀ e < 2, Numerics.psd 5 fun a b => Numerics.cell l j e a b
  --> left✝² : ∀ l < 3, 10 * Numerics.rad 0 ^ 2 ≤ Numerics.st l 0 0 0
  --> left✝¹ : ∀ l < 3, Numerics.psd 4 fun a b => ↑(if a = b ∧ 0 < a then 1 else 0) - Numerics.st l 2000000 a b
  --> left✝ : ∀ p < 20000, ∀ k < 3, Numerics.gg 2 p k = 0
  --> lo : -7173.4495 ≤ 234 * Numerics.mu - 13 * Numerics.sself / 2 - 26 * (Numerics.cost 0 + 3 * Numerics.cost 1)
  --> w : ∀ g < 4, ∀ i < 18, 0 < Numerics.wd g i;  g : ∀ o < 9, Numerics.grp o < 4;  l : 0 < Numerics.lam
  --> p : Numerics.psd 117 fun a b => Numerics.lam * Numerics.SS a b - ↑(if a = b then 1 else 0)
  --> k : Numerics.psd 117 fun a b => -Numerics.HH a b;  right✝ : True
  obtain ⟨ψ,s,e⟩ := Ar.upper w g l p k (b:= -6844.3749) (by
    --> ⊢ Ar.UB + nuclearRepulsion nuclei < -6844.3749
    simp only [(Ar.UBe w g).1] at z
    rw [(Ar.UBe w g).2] at z
    rw [nrep_eq,Ar.UB]; exact z)
  --> ψ : (Fin 234 → Space) → ℝ;  s : Ar.Mol.IsState ψ;  e : Ar.Mol.energy ψ < -6844.3749
  have b : ∀ e∈Ar.Mol.energy '' {ψ | Ar.Mol.IsState ψ}, -7173.4495≤e := by
    rintro _ ⟨ψ,s,rfl⟩; /-> s✝ : Ar.Mol.IsState ψ✝;  e : Ar.Mol.energy ψ✝ < -6844.3749;  s : ψ ∈ {ψ | Ar.Mol.IsState ψ}  ⊢ -7173.4495 ≤ Ar.Mol.energy ψ -/ exact lo.trans (Ar.lower h s)
  exact ⟨le_csInf ⟨_,ψ,s,rfl⟩ b,not_le.2 ((csInf_le ⟨_,b⟩ ⟨ψ,s,rfl⟩).trans_lt e)⟩
```
